# Energy of the icosahedral cluster Ar₁₃: bounds proved in Lean

## Problem

I want rigorous lower and upper bounds on the ground-state energy of the icosahedral cluster Ar₁₃, in hartree. It has 234 electrons, whose total spin is free. The Hamiltonian is the nonrelativistic Coulomb one, with fixed point nuclei, and the energy includes their repulsion. The Lean file below gives their positions in bohr.

## Result

The exact value is between -7174.3728 and -6845.3224. The bounds differ by 4.6% of the size of the lower one.

## The claim in Lean 4

```lean
import Mathlib

open MeasureTheory

abbrev Space := EuclideanSpace ℝ (Fin 3)

/-- `N` quantum particles: their masses, their potential energy, and a condition on their wave function. -/
structure Particles (N : ℕ) where
  mass : Fin N → ℝ
  potential : (Fin N → Space) → ℝ
  Allowed : ((Fin N → Space) → ℝ) → Prop

def Particles.IsState {N : ℕ} (S : Particles N) (ψ : (Fin N → Space) → ℝ) : Prop :=
  ContDiff ℝ (⊤ : ℕ∞) ψ ∧ HasCompactSupport ψ ∧ S.Allowed ψ ∧ ∫ x, ψ x ^ 2 = 1

noncomputable def kinetic {N : ℕ} (mass : Fin N → ℝ) (ψ : (Fin N → Space) → ℝ)
    (x : Fin N → Space) : ℝ :=
  ∑ i, ∑ k, fderiv ℝ ψ x (Pi.single i (EuclideanSpace.single k 1)) ^ 2 / (2 * mass i)

noncomputable def Particles.energy {N : ℕ} (S : Particles N) (ψ : (Fin N → Space) → ℝ) : ℝ :=
  ∫ x, (kinetic S.mass ψ x + S.potential x * ψ x ^ 2)

noncomputable def Particles.groundEnergy {N : ℕ} (S : Particles N) : ℝ :=
  sInf (S.energy '' {ψ | S.IsState ψ})

/-- The Pauli principle for electrons, of which the first `up` have spin up and the rest spin down. -/
def Pauli {N : ℕ} (up : ℕ) (ψ : (Fin N → Space) → ℝ) : Prop :=
  ∀ i j : Fin N, i ≠ j → (i.val < up ↔ j.val < up) → ∀ x, ψ (x ∘ Equiv.swap i j) = -ψ x

/-- The Coulomb energy of electrons at `x`, among nuclei given as (charge, position). -/
noncomputable def coulomb {N : ℕ} (nuclei : List (ℝ × Space)) (x : Fin N → Space) : ℝ :=
  ∑ i, ((∑ j ∈ Finset.Iio i, 1 / ‖x i - x j‖) - (nuclei.map fun n => n.1 / ‖x i - n.2‖).sum)

/-- The Coulomb repulsion of the nuclei, with each pair counted once. -/
noncomputable def nuclearRepulsion : List (ℝ × Space) → ℝ
  | [] => 0
  | n :: rest => (rest.map fun m => n.1 * m.1 / ‖n.2 - m.2‖).sum + nuclearRepulsion rest

/-- `N` electrons, `up` of them with spin up, among fixed nuclei. -/
noncomputable def molecule (N up : ℕ) (nuclei : List (ℝ × Space)) : Particles N where
  mass _ := 1
  potential x := coulomb nuclei x + nuclearRepulsion nuclei
  Allowed := Pauli up

/-- The same particles, with a further condition on their wave function. -/
def Particles.restrict {N : ℕ} (S : Particles N) (P : ((Fin N → Space) → ℝ) → Prop) : Particles N :=
  { S with Allowed := fun ψ => S.Allowed ψ ∧ P ψ }

/-- The same particles, with `V` added to their potential energy. -/
def Particles.perturb {N : ℕ} (S : Particles N) (V : (Fin N → Space) → ℝ) : Particles N :=
  { S with potential := fun x => S.potential x + V x }

/-- The energy levels, by the min-max principle. They are counted from 0, with multiplicity. -/
noncomputable def Particles.level {N : ℕ} (S : Particles N) (k : ℕ) : ℝ :=
  sInf {E | ∃ ψ : Fin (k + 1) → (Fin N → Space) → ℝ, ∀ c : Fin (k + 1) → ℝ, ∑ a, c a ^ 2 = 1 →
    S.IsState (∑ a, c a • ψ a) ∧ S.energy (∑ a, c a • ψ a) ≤ E}

noncomputable def mean {N : ℕ} (f ψ : (Fin N → Space) → ℝ) : ℝ :=
  ∫ x, f x * ψ x ^ 2

/-- The value of `A` in the ground state, or its least value if there are several: the lower limit of
`A ψ` as the energy of `ψ` tends to the lowest. -/
noncomputable def Particles.groundValue {N : ℕ} (S : Particles N) (A : ((Fin N → Space) → ℝ) → ℝ) : ℝ :=
  sSup {a | ∃ ε > 0, ∀ ψ, S.IsState ψ → S.energy ψ ≤ S.groundEnergy + ε → a ≤ A ψ}

noncomputable def nuclei : List (ℝ × Space) :=
  [(18, !₂[0, 0, 0]), (18, !₂[-6.04, 0, -3.733]), (18, !₂[0, 3.733, -6.04]),
   (18, !₂[0, -3.733, 6.04]), (18, !₂[6.04, 0, 3.733]), (18, !₂[0, 3.733, 6.04]),
   (18, !₂[-3.733, 6.04, 0]), (18, !₂[3.733, -6.04, 0]), (18, !₂[0, -3.733, -6.04]),
   (18, !₂[6.04, 0, -3.733]), (18, !₂[3.733, 6.04, 0]), (18, !₂[-3.733, -6.04, 0]),
   (18, !₂[-6.04, 0, 3.733])]

noncomputable def quantity : ℝ :=
  (molecule 234 117 nuclei).groundEnergy

def Claim (bound : ℝ) : Prop :=
  bound ≤ quantity
```

## Numerical facts

These assertions were checked in ball arithmetic. The proof assumes them, as the proposition `Facts` about exact real numbers, with their definitions in the namespace `Numerics`. A body of `...` stands for an array in the certificate.

```python
bits = 384
def dS(l: Nat, i: Nat, a: Nat, b: Nat, k: Nat) -> Real: ...
def dF(l: Nat, i: Nat, k: Nat) -> Real: ...
def dq(i: Nat) -> Real: ...
def da(i: Nat) -> Real: ...
def bb(i: Nat) -> Real: ...
def cc(i: Nat) -> Real: ...
def mu() -> Real: ...
def Rs() -> Real: ...
def NN() -> Nat: ...
def draw(a: Nat, i: Nat, k: Nat) -> Real: ...
def raw0(a: Nat, i: Nat) -> Real:
    return sum(draw(a,i,k) for k in range(3))
@table(5,30)
def raw(a: Nat, i: Nat) -> Real:
    return -sum(raw0(a,j+1)*3.55**(j+1) for j in range(29)) if i==0 else raw0(a,i)
@table(200)
def mom(k: Nat) -> Real:
    return 3.55**(k+1)/(real(k)+1)
@table(2,5,5)
def GG(l: Nat, a: Nat, b: Nat) -> Real:
    return sum(raw(a,i)*raw(b,j)*mom(i+j+(2*l+2)) for i in range(30) for j in range(30))
def TT(a: Nat, b: Nat) -> Real:
    return (1 if b==a else 0) if a%3==0 else ((GG(0,0,(b+1)%3)*GG(0,1,(b+2)%3)-GG(0,0,(b+2)%3)*GG(0,1,(b+1)%3) if b<3 else 0) if a==2 else (GG(a//3,a-1,a-1) if b==a else (-GG(a//3,b,a) if b+1==a else 0)))
@table(5)
def nr(a: Nat) -> Real:
    return sum(TT(a,i)*TT(a,j)*GG(a//3,i,j) for i in range(5) for j in range(5))
@table(5,30)
def co(a: Nat, i: Nat) -> Real:
    return sum(TT(a,b)*raw(b,i) for b in range(5))/sqrt(nr(a))
@table(5,5,60)
def pr(a: Nat, b: Nat, k: Nat) -> Real:
    return sum((co(a,i)*co(b,j) if i+j==k else 0) for i in range(30) for j in range(30))
def sla(a: Nat, b: Nat, c: Nat, d: Nat, m: Nat, n: Nat) -> Real:
    return sum(pr(a,b,i)*pr(c,d,j)/(real(j+n)+1)*mom(i+m+(j+n+1)) for i in range(60) for j in range(60))
def oc(a: Nat) -> Real:
    return 1 if a<3 else 3
def kin(a: Nat) -> Real:
    return sum(co(a,i)*co(a,j)*(real(i+a//3)*real(j+a//3)+2*real(a//3))*mom(i+j+2*(a//3)) for i in range(30) for j in range(30))
def att(a: Nat) -> Real:
    return sum(co(a,i)*co(a,j)*mom(i+j+(2*(a//3)+1)) for i in range(30) for j in range(30))
def k1(n: Nat) -> Real:
    return 1 if n==0 else (1/3 if n==1 else 2/15)
def k2(n: Nat) -> Real:
    return 1/3 if n==2 else 0
def half(a: Nat, b: Nat, c: Nat, d: Nat, u: Nat, v: Nat, n: Nat) -> Real:
    return k1(n)*sla(a,b,c,d,u+1,v+2*n+2)+k2(n)*sla(a,b,c,d,u+3,v+4)
def two(a: Nat, b: Nat, c: Nat, d: Nat, u: Nat, v: Nat, n: Nat) -> Real:
    return half(a,b,c,d,u,v,n)+half(c,d,a,b,v,u,n)
ET = sum(oc(a)*kin(a) for a in range(5))
EV = sum(oc(a)*att(a) for a in range(5))
EJ = sum(oc(a)*oc(b)*two(a,a,b,b,2*(a//3),2*(b//3),0) for a in range(5) for b in range(5))
EK = sum(oc(a)*oc(b)*two(a,b,a,b,0,0,a//3+b//3) for a in range(5) for b in range(5))
assert all(0<nr(a) for a in range(5))
assert show(13*(ET-36*EV+2*EJ-EK)) < -6845.3224

def sp(n: Nat, x: Real) -> Real:
    return x**n*abs(x)/factorial(n+1)
def T1(b: Real, n: Nat, x: Real) -> Real:
    return 3/(2*b**3)*(b*(sp(n+1,x+b)+sp(n+1,x-b))-(sp(n+2,x+b)-sp(n+2,x-b)))
def WW(a: Real, b: Real, x: Real) -> Real:
    return 3/(2*a**3)*(a*(T1(b,2,x+a)+T1(b,2,x-a))-(T1(b,3,x+a)-T1(b,3,x-a)))/x
@table(NN()+1)
def rr(i: Nat) -> Real:
    return 3.55*exp((real(i)-NN())/100000)
def qq(i: Nat) -> Real:
    return dq(i//250)+(dq(i//250+1)-dq(i//250))*(i%250+0.5)/250
def aa(i: Nat) -> Real:
    return da(i//250)+(da(i//250+1)-da(i//250))*(i%250+0.5)/250
def ff(l: Nat, i: Nat, k: Nat) -> Real:
    return 0 if l==2 else dF(l,i//250,k)+(dF(l,i//250+1,k)-dF(l,i//250,k))*(i%250+0.5)/250
@table(250,4)
def pw(i: Nat, k: Nat) -> Real:
    return (i/250)**k
def SS(l: Nat, i: Nat, a: Nat, b: Nat) -> Real:
    return sum(dS(l,i//250,a,b,k)*pw(i%250,k) for k in range(4))
def MM(l: Nat, i: Nat, j: Nat, a: Nat, b: Nat) -> Real:
    return (rr(i)**2 if b==4 else 0) if a==4 else (SS(l,j,a,0)+SS(l,j,0,a) if b==4 else (SS(l,i+1,a,b)-SS(l,i,a,b))/(rr(i+1)-rr(i))+(sum((SS(l,j,a,k+1)+SS(l,j,k+1,a))*ff(l,i,k) for k in range(3))+(qq(i)+real(l)*(real(l)+1) if a==0 else 0) if b==0 else 0))
def vv(a: Real, x: Real, e: Real) -> Real:
    return sum(cc(k)*WW(a,bb(k),x)-abs(cc(k))*(e/max(a,bb(k))**2) for k in range(24))-0.6/a-mu()
def mn(a: Real, b: Real, v: Real) -> Real:
    return 2*min(a**2*v,b**2*v)-36*b
DD = sum(cc(i)*cc(j)*WW(bb(i),bb(j),0.0000000001)+abs(cc(i)*cc(j))*(0.0000000001/max(bb(i),bb(j))**2) for i in range(24) for j in range(24))
def nf(l: Nat, k: Nat) -> Real:
    return sum(ff(l,i,k)**2*(1/rr(i)-1/rr(i+1)) for i in range(NN()))
assert -7174.3728 <= show(234*mu()-13*DD/2-13*sum(nf(0,k)+3*nf(1,k) for k in range(3))-0.00001)
QQ = sum(cc(k) for k in range(24))
assert all(0<bb(k) and bb(k)<=Rs() for k in range(24))
assert 18<=QQ and QQ<=18.000000001 and Rs()<3.55 and mu()<= -0.6/(3.55-Rs())
assert rr(0)<=0.001 and 0<=vv(0.1,rr(0)/2,rr(0)/2)
assert all(rr(0)/2<=SS(l,0,0,0) and psd(4,lambda a,b: (1 if a==b and 0<a else 0)-SS(l,NN(),a,b)) for l in range(3))
assert all(psd(5,lambda a,b: MM(l,i,i+e,a,b)) for i in range(NN()) for l in range(3) for e in range(2))
assert all(0<aa(i) and aa(i)+Rs()+rr(i+1)<=7.1 and qq(i)<=mn(rr(i),rr(i+1),vv(aa(i),(rr(i)+rr(i+1))/2,(rr(i+1)-rr(i))/2)) for i in range(NN()))
```

The certificate's arrays, by value or by size: dS: 3 × 8001 × 4 × 4 × 4; dF: 3 × 8002 × 3; dq: 8002; da: 8002; bb: 24; cc: 24; mu = -0.588235295117647; Rs = 2.53; draw: 5 × 30 × 3; NN = 2000000.

The calls to `show` printed:

```text
[-6845.322541410662369462871 +/- 4.24e-5]
[-7174.372766937945969897085 +/- 3.01e-22]
```

## Proof

Comments that start with `-->` or `/->` are Lean's own output: what is new in the first goal and its hypotheses before the next tactic, apart from very long entries. In them, … is a subterm that hasn't changed since that goal or hypothesis was last shown.

```lean
open MeasureTheory Real Set Filter Topology
set_option maxHeartbeats 1000000
noncomputable section
structure BC {E : Type} [TopologicalSpace E] [MeasurableSpace E] (f : E → ℝ) : Prop where (m : Measurable f) (b : ∃ C, ∀ x, |f x| ≤ C) (c : HasCompactSupport f)
section
variable {E Z : Type} [NormedAddCommGroup E] [MeasureSpace E] [BorelSpace E] [ProperSpace E]
  [NormedAddCommGroup Z] [MeasureSpace Z] [BorelSpace Z] [ProperSpace Z] {f g : E → ℝ}
lemma BC.rad (h : BC f) : ∃ R, ∀ x, f x ≠ 0 → ‖x‖ ≤ R := by
  obtain ⟨R,hR⟩ := h.c.isCompact.isBounded.exists_norm_le
  --> R : ℝ;  hR : ∀ x ∈ tsupport f, ‖x‖ ≤ R
  exact ⟨R,fun x hx => hR x (subset_tsupport _ hx)⟩
lemma csup (R : ℝ) (h : ∀ x, f x ≠ 0 → ‖x‖ ≤ R) : HasCompactSupport f :=
  .intro (isCompact_closedBall 0 R) fun x hx => by by_contra k; exact hx (by simpa using h x k)
lemma BC.of (h : Continuous f) (c : HasCompactSupport f) : BC f := ⟨h.measurable,h.bounded_above_of_compact_support c,c⟩
lemma BC.mul' (h : BC f) (m : Measurable g) (b : ∃ C, ∀ x ∈ tsupport f, |g x| ≤ C) : BC fun x => f x*g x := by
  obtain ⟨C,hC⟩ := h.b
  --> C : ℝ;  hC : ∀ (x : E), |f x| ≤ C
  obtain ⟨D,hD⟩ := b
  --> D : ℝ;  hD : ∀ x ∈ tsupport f, |g x| ≤ D
  refine ⟨h.m.mul m,⟨|C| * |D|,fun x => ?_⟩,h.c.mul_right⟩
  --> x : E  ⊢ |f x * g x| ≤ |C| * |D|
  by_cases k : f x=0
  --> k : f x = 0
  · simp [k]; /-> ⊢ 0 ≤ |C| * |D| -/ positivity
  --> k : ¬f x = 0
  rw [abs_mul]
  --> ⊢ |f x| * |g x| ≤ |C| * |D|
  exact mul_le_mul ((hC x).trans (le_abs_self _)) ((hD x (subset_tsupport _ k)).trans (le_abs_self _)) (abs_nonneg _) (abs_nonneg _)
lemma BC.mulc (h : BC f) (m : Continuous g) : BC fun x => f x*g x :=
  h.mul' m.measurable (h.c.isCompact.exists_bound_of_continuousOn m.continuousOn)
lemma BC.mul (h : BC f) (k : BC g) : BC fun x => f x*g x := h.mul' k.m (k.b.imp fun _ a x _ => a x)
lemma BC.cm (h : BC f) (c : ℝ) : BC fun x => c*f x := by
  simpa only [mul_comm] using h.mulc (continuous_const (y:=c))
lemma BC.add (h : BC f) (k : BC g) : BC fun x => f x+g x := …  -- left out, as it's much like another proof
lemma BC.sum {ι : Type} (s : Finset ι) {f : ι → E → ℝ} (h : ∀ i, BC (f i)) : BC fun x => ∑ i ∈ s, f i x := by
  classical
  induction s using Finset.induction with
  --> ⊢ BC fun x => ∑ i ∈ ∅, f i x
  | empty => exact .of (by simp; fun_prop) (csup 0 (by simp))
  --> a : ι;  ha : a ∉ s;  ih : BC fun x => ∑ i ∈ s, f i x  ⊢ BC fun x => ∑ i ∈ insert a s, f i x
  | insert a s ha ih => simpa [ha] using (h a).add ih
lemma BC.int [IsFiniteMeasureOnCompacts (volume : Measure E)] (h : BC f) : Integrable f := by
  obtain ⟨C,hC⟩ := h.b
  --> C : ℝ;  hC : ∀ (x : E), |f x| ≤ C
  exact (integrableOn_iff_integrable_of_support_subset (subset_tsupport f)).1
    (Measure.integrableOn_of_bounded h.c.isCompact.measure_ne_top h.m.aestronglyMeasurable (.of_forall hC))
lemma BC.comp (h : BC f) (e : Z → E) (m : Measurable e) (c : ℝ) (b : ∀ z, ‖z‖ ≤ ‖e z‖+c) : BC fun z => f (e z) := by
  obtain ⟨R,hR⟩ := h.rad
  --> R : ℝ;  hR : ∀ (x : E), f x ≠ 0 → ‖x‖ ≤ R
  exact ⟨h.m.comp m,h.b.imp fun _ a x => a _,csup (R+c) fun x hx => by linarith [hR _ hx,b x]⟩
lemma BC.sh (h : BC f) (c : E) : BC fun z => f (z-c) := h.comp _ (by fun_prop) ‖c‖ fun z => norm_le_norm_sub_add _ _
lemma BC.ten (h : BC f) {g : Z → ℝ} (k : BC g) : BC fun p : E×Z => f p.1*g p.2 := by
  obtain ⟨C,hC⟩ := h.b
  --> C : ℝ;  hC : ∀ (x : E), |f x| ≤ C
  obtain ⟨D,hD⟩ := k.b
  --> D : ℝ;  hD : ∀ (x : Z), |g x| ≤ D
  obtain ⟨R,hR⟩ := h.rad
  --> R : ℝ;  hR : ∀ (x : E), f x ≠ 0 → ‖x‖ ≤ R
  obtain ⟨S,hS⟩ := k.rad
  --> S : ℝ;  hS : ∀ (x : Z), g x ≠ 0 → ‖x‖ ≤ S
  refine ⟨(h.m.comp measurable_fst).mul (k.m.comp measurable_snd),⟨C*D,fun x => ?_⟩,csup (max R S) fun x hx => max_le_max (hR _ (left_ne_zero_of_mul hx)) (hS _ (right_ne_zero_of_mul hx))⟩
  --> x : E × Z  ⊢ |f x.1 * g x.2| ≤ C * D
  rw [abs_mul]; /-> ⊢ |f x.1| * |g x.2| ≤ C * D -/ exact mul_le_mul (hC _) (hD _) (abs_nonneg _) ((abs_nonneg _).trans (hC 0))
def Sing (V : Space → ℝ) := Measurable V ∧ LocallyIntegrable V
lemma Sing.one {V f : Space → ℝ} (v : Sing V) (h : BC f) : Integrable fun x => V x*f x := by
  obtain ⟨C,hC⟩ := h.b
  --> C : ℝ;  hC : ∀ (x : Space), |f x| ≤ C
  exact (integrableOn_iff_integrable_of_support_subset (fun x hx => subset_tsupport f (right_ne_zero_of_mul hx))).1
    (Integrable.mul_bdd (v.2.integrableOn_isCompact h.c) h.m.aestronglyMeasurable (.of_forall hC))
lemma Sing.sh {V f : Space → ℝ} (v : Sing V) (h : BC f) (c) : Integrable fun x => V (x-c)*f x := by
  simpa using (v.one (h.sh (-c))).comp_sub_right c
lemma Sing.two [IsFiniteMeasureOnCompacts (volume : Measure Z)] {V} (v : Sing V) {G : Space×Z → ℝ} (h : BC G) {c : Z → Space} (hc : Continuous c) :
    Integrable (fun p => V (p.1-c p.2)*G p) (volume.prod volume) := by
  obtain ⟨C,hC⟩ := h.b
  --> C : ℝ;  hC : ∀ (x : Space × Z), |G x| ≤ C
  have k1 := h.c.isCompact.image (f:=fun p => p.1-c p.2) (by fun_prop)
  --> k1 : IsCompact ((fun p => p.1 - c p.2) '' tsupport G)
  have k2 := h.c.isCompact.image continuous_snd
  --> k2 : IsCompact (Prod.snd '' tsupport G)
  have a := ((integrableOn_const (μ:=volume) (C:=(1:ℝ)) k2.measure_ne_top).integrable_indicator k2.measurableSet).mul_prod ((v.2.integrableOn_isCompact k1).integrable_indicator k1.measurableSet)
  --> a : Integrable (fun z => (Prod.snd '' tsupport G).indicator (fun x => 1) z.1 * ((fun p => p.1 - c p.2) '' tsupport G).indicator V z.2) (volume.prod volume)
  have m : MeasurePreserving (fun p : Z×Space => (p.1,p.2-c p.1)) (volume.prod volume) (volume.prod volume) :=
    (MeasurePreserving.id volume).skew_product (g:=fun z y => y-c z) (by fun_prop) (.of_forall fun z => (measurePreserving_sub_right volume (c z)).map_eq)
  refine ((m.integrable_comp_of_integrable a).swap.mul_bdd h.m.aestronglyMeasurable (.of_forall hC)).congr (.of_forall fun p => ?_)
  --> p : Space × Z
  --> ⊢ (fun x => (((fun z => (Prod.snd '' tsupport G).indicator (fun x => 1) z.1 * ((fun p => p.1 - c p.2) '' tsupport G).indicator V z.2) ∘ fun p => (p.1, p.2 - c p.1)) ∘ Prod.swap) x * G x) p = (fun p => V (p.1 - c p.2) * G p) p
  by_cases k : G p=0
  --> k : G p = 0
  · simp [k]
  --> k : ¬G p = 0
  have := subset_tsupport G k
  --> this : p ∈ tsupport G
  dsimp
  --> ⊢ (Prod.snd '' tsupport G).indicator (fun x => 1) p.2 * … V (p.1 - c p.2) * G p = V (p.1 - c p.2) * G p
  rw [indicator_of_mem (mem_image_of_mem _ this),indicator_of_mem (by exact ⟨p,this,rfl⟩),one_mul]
end
lemma sing_of (v : ℝ → ℝ) (m : Measurable v) (h : ∀ R, IntegrableOn (fun r => r^2*v r) (Ioo 0 R)) : Sing fun x => v ‖x‖ := by
  refine ⟨by fun_prop,fun x => ⟨Metric.ball 0 (‖x‖+1),Metric.isOpen_ball.mem_nhds (by simp),?_⟩⟩
  --> x : Space  ⊢ IntegrableOn (fun x => v ‖x‖) (Metric.ball 0 (‖x‖ + 1)) volume
  rw [integrableOn_fun_norm_addHaar]; /-> ⊢ IntegrableOn (fun y => y ^ (Module.finrank ℝ Space - 1) • v y) (Ioo 0 (‖x‖ + 1)) volume -/ simpa using h _
lemma sC : Sing fun x => ‖x‖⁻¹ := sing_of _ measurable_inv fun R =>
  (continuous_id.integrableOn_Icc.mono_set Ioo_subset_Icc_self).congr_fun (fun r h => by simp [sq]) measurableSet_Ioo
lemma isum {α ι : Type} [MeasurableSpace α] {μ : Measure α} {s : Finset ι} {f : ι → α → ℝ} (h : ∀ i, Integrable (f i) μ) : ∫ x, ∑ i ∈ s, f i x ∂μ = ∑ i ∈ s, ∫ x, f i x ∂μ := integral_finset_sum _ fun i _ => h i
/-- `f` is integrable with integral `a`. -/
def HI {α : Type} [MeasurableSpace α] (μ : Measure α) (f : α → ℝ) (a : ℝ) := Integrable f μ ∧ ∫ x, f x ∂μ = a
section
variable {α : Type} [MeasurableSpace α] {μ : Measure α} {f g : α → ℝ} {a b : ℝ}
lemma hi (h : Integrable f μ) : HI μ f (∫ x, f x ∂μ) := ⟨h,rfl⟩
lemma HI.add (h : HI μ f a) (k : HI μ g b) : HI μ (fun x => f x+g x) (a+b) := ⟨h.1.add k.1,by rw [integral_add h.1 k.1,h.2,k.2]⟩
lemma HI.sub (h : HI μ f a) (k : HI μ g b) : HI μ (fun x => f x-g x) (a-b) := ⟨h.1.sub k.1,by rw [integral_sub h.1 k.1,h.2,k.2]⟩
lemma HI.cm (h : HI μ f a) (c : ℝ) : HI μ (fun x => c*f x) (c*a) := ⟨h.1.const_mul c,by rw [integral_const_mul,h.2]⟩
lemma HI.sum' {ι : Type} (s : Finset ι) {f : ι → α → ℝ} {a : ι → ℝ} (h : ∀ i ∈ s, HI μ (f i) (a i)) : HI μ (fun x => ∑ i ∈ s, f i x) (∑ i ∈ s, a i) := …  -- left out, as it's much like another proof
lemma HI.sum {ι : Type} [Fintype ι] {f : ι → α → ℝ} {a : ι → ℝ} (h : ∀ i, HI μ (f i) (a i)) : HI μ (fun x => ∑ i, f i x) (∑ i, a i) := .sum' _ fun i _ => h i
lemma HI.to (h : HI μ f a) (k : ∀ x, g x=f x) (e : a=b) : HI μ g b := by rwa [funext k,←e]
lemma HI.eq (h : HI μ f a) (k : ∀ x, g x=f x) : ∫ x, g x ∂μ = a := (h.to k rfl).2
lemma HI.le (h : HI μ f a) (k : HI μ g b) (l : ∀ᵐ x ∂μ, f x ≤ g x) : a ≤ b := by rw [←h.2,←k.2]; exact integral_mono_ae h.1 k.1 l
lemma HI.pos (h : HI μ f a) (l : ∀ x, 0 ≤ f x) : 0 ≤ a := h.2 ▸ integral_nonneg l
end
macro "sc " i:ident : tactic => `(tactic| refine Finset.sum_congr rfl fun $i _ => ?_)
def DC (f g : Space → ℝ) := ∫ p : Space×Space, ‖p.1-p.2‖⁻¹*(f p.1*g p.2) ∂volume.prod volume
def pot (g : Space → ℝ) (x : Space) := ∫ y, ‖y-x‖⁻¹*g y
lemma hD {f g : Space → ℝ} (h : BC f) (k : BC g) : HI (volume.prod volume) (fun p : Space×Space => ‖p.1-p.2‖⁻¹*(f p.1*g p.2)) (DC f g) := by
  have := sC.two (h.ten k) (c:=fun x => x) continuous_id
  --> this : Integrable (fun p => ‖p.1 - p.2‖⁻¹ * (f p.1 * g p.2)) (volume.prod volume)
  unfold DC; /-> ⊢ HI (volume.prod volume) … (∫ (p : Space × Space), ‖p.1 - p.2‖⁻¹ * (f p.1 * g p.2) ∂volume.prod volume) -/ exact hi this
lemma Dpot {f g : Space → ℝ} (h : BC f) (k : BC g) : HI volume (fun x => pot g x*f x) (DC f g) := by
  refine (hi (hD h k).1.integral_prod_left).to (fun x => ?_) (integral_prod _ (hD h k).1).symm
  --> x : Space  ⊢ pot g x * f x = ∫ (y : Space), ‖(x, y).1 - (x, y).2‖⁻¹ * (f (x, y).1 * g (x, y).2)
  rw [pot,←integral_mul_const]; congr 1; ext y; rw [norm_sub_rev]; /-> y : Space  ⊢ ‖x - y‖⁻¹ * g y * f x = ‖(x, y).1 - (x, y).2‖⁻¹ * (f (x, y).1 * g (x, y).2) -/ ring
lemma Dsym (f g) : DC f g=DC g f := by
  rw [DC,←integral_prod_swap]; congr 1; ext p; dsimp; rw [norm_sub_rev]; /-> p : Space × Space  ⊢ ‖p.1 - p.2‖⁻¹ * (f p.2 * g p.1) = ‖p.1 - p.2‖⁻¹ * (g p.1 * f p.2) -/ ring
lemma potsh (g : Space → ℝ) (c x) : pot (fun y => g (y-c)) x=pot g (x-c) := by
  rw [pot,pot,←integral_sub_right_eq_self (fun y => ‖y-(x-c)‖⁻¹*g y) c]; /-> ⊢ ∫ (y : Space), ‖y - x‖⁻¹ * g (y - c) = ∫ (x_1 : Space), ‖x_1 - c - (x - c)‖⁻¹ * g (x_1 - c) ∂volume -/ simp
lemma mix {α β : Type} [MeasurableSpace α] [MeasurableSpace β] {μ : Measure α} (ν : Measure β) [SFinite μ] [SFinite ν]
    {w K : α → ℝ} (k : α → β → ℝ) (c : ℝ) (hc : 0<c) (m : Measurable fun p : α×β => k p.1 p.2*w p.1) (p : ∀ x t, 0≤k x t)
    (h : ∀ᵐ x ∂μ, 0<K x ∧ ∫ t, k x t ∂ν=c*K x) (i : Integrable (fun x => K x*w x) μ) (q : ∀ᵐ t ∂ν, 0≤∫ x, k x t*w x ∂μ) : 0≤∫ x, K x*w x ∂μ := by
  have I : Integrable (Function.uncurry fun x t => k x t*w x) (μ.prod ν) := by
    refine (integrable_prod_iff m.aestronglyMeasurable).2 ⟨h.mono fun x h => ?_,(i.norm.const_mul c).congr (h.mono fun x h => ?_)⟩
    --> x : α;  h : 0 < K x ∧ ∫ (t : β), k x t ∂ν = c * K x
    --> ⊢ Integrable (fun y => k (x, y).1 (x, y).2 * w (x, y).1) ν
    · exact (Integrable.of_integral_ne_zero (h.2.trans_ne (mul_pos hc h.1).ne')).mul_const (w x)
    --> x : α;  h : 0 < K x ∧ ∫ (t : β), k x t ∂ν = c * K x
    --> ⊢ (fun x => c * ‖K x * w x‖) x = (fun x => ∫ (y : β), ‖k (x, y).1 (x, y).2 * w (x, y).1‖ ∂ν) x
    · simp [abs_of_nonneg (p _ _),integral_mul_const,h.2,abs_of_pos h.1,mul_assoc]
  have := integral_nonneg_of_ae q
  --> this : 0 ≤ ∫ (x : β), ∫ (x_1 : α), k x_1 x * w x_1 ∂μ ∂ν
  rw [←integral_integral_swap I,integral_congr_ae (g:=fun x => c*(K x*w x)) (h.mono fun x h => by simp [integral_mul_const,h.2,mul_assoc]),integral_const_mul] at this
  --> this : 0 ≤ c * ∫ (a : α), K a * w a ∂μ
  exact nonneg_of_mul_nonneg_right this hc
lemma Dpos {f : Space → ℝ} (h : BC f) : 0≤DC f f := by
  have m := h.m
  --> m : Measurable f
  refine mix (volume.restrict (Ioi (0:ℝ))) (fun p t => exp (-‖p.1-p.2‖^2*t^2)) (√π/2) (by positivity) (by fun_prop) (fun _ _ => (exp_pos _).le) ?_ (hD h h).1 ?_
  --> ⊢ ∀ᵐ (x : Space × Space) ∂volume.prod volume, 0 < ‖x.1 - x.2‖⁻¹ ∧ ∫ (t : ℝ) in Ioi 0, rexp (-‖x.1 - x.2‖ ^ 2 * t ^ 2) = √π / 2 * ‖x.1 - x.2‖⁻¹
  · have : ∀ᵐ p : Space×Space ∂volume.prod volume, p.2≠p.1 := (Measure.ae_prod_iff_ae_ae (measurableSet_eq_fun measurable_snd measurable_fst).compl).2 (.of_forall fun x => Measure.ae_ne _ x)
    filter_upwards [this] with p hp
    --> p : Space × Space;  hp : p.2 ≠ p.1
    --> ⊢ 0 < ‖p.1 - p.2‖⁻¹ ∧ ∫ (t : ℝ) in Ioi 0, rexp (-‖p.1 - p.2‖ ^ 2 * t ^ 2) = √π / 2 * ‖p.1 - p.2‖⁻¹
    refine ⟨by simpa [sub_eq_zero] using hp.symm,?_⟩
    --> ⊢ ∫ (t : ℝ) in Ioi 0, rexp (-‖p.1 - p.2‖ ^ 2 * t ^ 2) = √π / 2 * ‖p.1 - p.2‖⁻¹
    rw [integral_gaussian_Ioi,sqrt_div pi_pos.le,sqrt_sq (norm_nonneg _)]; /-> ⊢ √π / ‖p.1 - p.2‖ / 2 = √π / 2 * ‖p.1 - p.2‖⁻¹ -/ ring
  --> ⊢ ∀ᵐ (t : ℝ) ∂volume.restrict (Ioi 0), 0 ≤ ∫ (x : Space × Space), rexp (-‖x.1 - x.2‖ ^ 2 * t ^ 2) * (f x.1 * f x.2) ∂volume.prod volume
  filter_upwards [ae_restrict_mem measurableSet_Ioi] with t (ht : 0<t)
  --> t : ℝ;  ht : 0 < t
  refine mix (volume : Measure Space) (fun p z => exp (-2*t^2*‖p.1-z‖^2)*exp (-2*t^2*‖p.2-z‖^2)) (∫ z : Space, exp (-(4*t^2)*‖z‖^2)) ?_ (by fun_prop) (fun _ _ => by positivity) (.of_forall fun p => ⟨exp_pos _,?_⟩) ?_ (.of_forall fun z => ?_)
  --> ⊢ 0 < ∫ (z : Space), rexp (-(4 * t ^ 2) * ‖z‖ ^ 2)
  · rw [GaussianFourier.integral_rexp_neg_mul_sq_norm (by positivity)]; /-> ⊢ 0 < (π / (4 * t ^ 2)) ^ (↑(Module.finrank ℝ Space) / 2) -/ positivity
  --> p : Space × Space
  --> ⊢ ∫ (t_1 : Space), rexp (-2 * t ^ 2 * ‖p.1 - t_1‖ ^ 2) * rexp (-2 * t ^ 2 * ‖p.2 - t_1‖ ^ 2) = (∫ (z : Space), rexp (-(4 * t ^ 2) * ‖z‖ ^ 2)) * rexp (-‖p.1 - p.2‖ ^ 2 * t ^ 2)
  · rw [←integral_mul_const,←integral_add_right_eq_self _ ((1/2:ℝ)•(p.1+p.2))]
    --> ⊢ ∫ (x : Space), rexp (-2 * t ^ 2 * ‖p.1 - (x + (1 / 2) • (p.1 + p.2))‖ ^ 2) * rexp (-2 * t ^ 2 * ‖p.2 - (x + (1 / 2) • (p.1 + p.2))‖ ^ 2) ∂volume = ∫ (a : Space), rexp (-(4 * t ^ 2) * ‖a‖ ^ 2) * rexp (-‖p.1 - p.2‖ ^ 2 * t ^ 2)
    congr 1; ext z; simp only [←exp_add]; congr 1
    --> z : Space
    --> ⊢ -2 * t ^ 2 * ‖p.1 - (z + (1 / 2) • (p.1 + p.2))‖ ^ 2 + -2 * t ^ 2 * ‖p.2 - (z + (1 / 2) • (p.1 + p.2))‖ ^ 2 = -(4 * t ^ 2) * ‖z‖ ^ 2 + -‖p.1 - p.2‖ ^ 2 * t ^ 2
    simp [EuclideanSpace.norm_sq_eq,Fin.sum_univ_three]; ring
  --> ⊢ Integrable (fun x => rexp (-‖x.1 - x.2‖ ^ 2 * t ^ 2) * (f x.1 * f x.2)) (volume.prod volume)
  · exact ((h.ten h).mulc (g:=fun p => exp (-‖p.1-p.2‖^2*t^2)) (by fun_prop)).int.congr (.of_forall fun _ => mul_comm _ _)
  --> z : Space
  --> ⊢ 0 ≤ ∫ (x : Space × Space), rexp (-2 * t ^ 2 * ‖x.1 - z‖ ^ 2) * rexp (-2 * t ^ 2 * ‖x.2 - z‖ ^ 2) * (f x.1 * f x.2) ∂volume.prod volume
  · refine (mul_self_nonneg (∫ x, exp (-2*t^2*‖x-z‖^2)*f x)).trans_eq ?_
    --> ⊢ (∫ (x : Space), rexp (-2 * t ^ 2 * ‖x - z‖ ^ 2) * f x) * ∫ (x : Space), rexp (-2 * t ^ 2 * ‖x - z‖ ^ 2) * f x = …
    rw [←integral_prod_mul]; congr 1; ext p; /-> p : Space × Space  ⊢ rexp (-2 * t ^ 2 * ‖p.1 - z‖ ^ 2) * f p.1 * (rexp (-2 * t ^ 2 * ‖p.2 - z‖ ^ 2) * f p.2) = rexp (-2 * t ^ 2 * ‖p.1 - z‖ ^ 2) * rexp (-2 * t ^ 2 * ‖p.2 - z‖ ^ 2) * (f p.1 * f p.2) -/ ring
lemma Dsum {ι κ : Type} [Fintype ι] [Fintype κ] {f : ι → Space → ℝ} {g : κ → Space → ℝ} (h : ∀ i, BC (f i)) (k : ∀ i, BC (g i)) (a : ι → ℝ) (b : κ → ℝ) :
    DC (fun x => ∑ i, a i*f i x) (fun x => ∑ i, b i*g i x)=∑ i, ∑ j, a i*b j*DC (f i) (g j) :=
  (HI.sum fun i => HI.sum fun j => (hD (h i) (k j)).cm (a i*b j)).eq fun p => by
    --> ⊢ ‖p.1 - p.2‖⁻¹ * ((fun x => ∑ i, a i * f i x) p.1 * (fun x => ∑ i, b i * g i x) p.2) = ∑ i, ∑ i_1, a i * b i_1 * (‖p.1 - p.2‖⁻¹ * (f i p.1 * g i_1 p.2))
    rw [Finset.sum_mul_sum]; simp only [Finset.mul_sum]; sc i; sc j; /-> i : ι;  x✝¹ : i ∈ Finset.univ;  j : κ;  x✝ : j ∈ Finset.univ  ⊢ ‖p.1 - p.2‖⁻¹ * (a i * f i p.1 * (b j * g j p.2)) = a i * b j * (‖p.1 - p.2‖⁻¹ * (f i p.1 * g j p.2)) -/ ring

abbrev Cf (n : ℕ) := Fin n → Space
section
variable {n : ℕ}
def ins (i : Fin (n+1)) (y : Space) (z : Cf n) : Cf (n+1) := i.insertNth y z
@[simp] lemma ins0 (i : Fin (n+1)) (y z) : ins i y z i=y := by simp [ins]
@[simp] lemma ins1 (i : Fin (n+1)) (y z j) : ins i y z (i.succAbove j)=z j := by simp [ins]
@[simp] lemma ins2 (i : Fin (n+1)) (y z w) : Function.update (ins i y z) i w=ins i w z := by simp [ins]
def eI (i : Fin (n+1)) := (MeasurableEquiv.piFinSuccAbove (fun _ => Space) i).symm
lemma mI (i : Fin (n+1)) : MeasurePreserving (eI i) (volume.prod volume) volume := (volume_preserving_piFinSuccAbove (fun _ => Space) i).symm
lemma slice (i : Fin (n+1)) {G : Cf (n+1) → ℝ} (h : Integrable G) : HI volume (fun z => ∫ y, G (ins i y z)) (∫ x, G x) := by
  have := (mI i).integrable_comp_of_integrable h
  --> this : Integrable (G ∘ ⇑(eI i)) (volume.prod volume)
  exact ⟨this.integral_prod_right,(integral_prod_symm _ this).symm.trans ((mI i).integral_comp' G)⟩
lemma BC.spl {G : Cf (n+1) → ℝ} (h : BC G) (i) : BC fun p : Space×Cf n => G (ins i p.1 p.2) :=
  h.comp (fun p : Space×Cf n => ins i p.1 p.2) (eI i).measurable 0 fun p => by
    --> ⊢ ‖p‖ ≤ ‖ins i p.1 p.2‖ + 0
    rw [add_zero]
    --> ⊢ ‖p‖ ≤ ‖ins i p.1 p.2‖
    exact max_le (by simpa using norm_le_pi_norm (ins i p.1 p.2) i) ((pi_norm_le_iff_of_nonneg (norm_nonneg _)).2 fun j => by simpa using norm_le_pi_norm (ins i p.1 p.2) (i.succAbove j))
lemma BC.sl {G : Cf (n+1) → ℝ} (h : BC G) (i z) : BC fun y => G (ins i y z) :=
  (h.spl i).comp (fun y : Space => (y,z)) (by fun_prop) 0 (by simp)
lemma Sing.cf {V} (v : Sing V) {G : Cf (n+1) → ℝ} (h : BC G) (i c) : Integrable fun x => V (x i-c)*G x := by
  rw [←(mI i).integrable_comp_emb (eI i).measurableEmbedding]
  --> ⊢ Integrable ((fun x => V (x i - c) * G x) ∘ ⇑(eI i)) (volume.prod volume)
  change Integrable (fun p : Space×Cf n => V (ins i p.1 p.2 i-c)*G (ins i p.1 p.2)) _
  --> ⊢ Integrable (fun p => V (ins i p.1 p.2 i - c) * G (ins i p.1 p.2)) (volume.prod volume)
  simpa using v.two (h.spl i) (continuous_const (y:=c))
lemma pairI {G : Cf (n+1) → ℝ} (h : BC G) (i j) (k : j≠i) : Integrable fun x => ‖x i-x j‖⁻¹*G x := by
  obtain ⟨j,rfl⟩ := Fin.exists_succAbove_eq k
  --> j : Fin n;  k : i.succAbove j ≠ i  ⊢ Integrable (fun x => ‖x i - x (i.succAbove j)‖⁻¹ * G x) volume
  rw [←(mI i).integrable_comp_emb (eI i).measurableEmbedding]
  --> ⊢ Integrable ((fun x => ‖x i - x (i.succAbove j)‖⁻¹ * G x) ∘ ⇑(eI i)) (volume.prod volume)
  change Integrable (fun p : Space×Cf n => ‖ins i p.1 p.2 i-ins i p.1 p.2 _‖⁻¹*G (ins i p.1 p.2)) _
  --> ⊢ Integrable (fun p => ‖ins i p.1 p.2 i - ins i p.1 p.2 (i.succAbove j)‖⁻¹ * G (ins i p.1 p.2)) (volume.prod volume)
  simpa using sC.two (h.spl i) (continuous_apply j)
open Function
def An (F : Space → ℝ) (ψ : Cf (n+1) → ℝ) (i : Fin (n+1)) (x : Cf (n+1)) := ∫ y, F y*ψ (update x i y)
lemma Ains (F ψ) (i : Fin (n+1)) (y z) : An F ψ i (ins i y z)=∫ w, F w*ψ (ins i w z) := by simp [An]
variable {F : Space → ℝ} {ψ : Cf (n+1) → ℝ}
lemma bcA (f : BC F) (h : BC ψ) (i) : BC fun x => F (x i)*An F ψ i x := by
  obtain ⟨C,hC⟩ := f.b
  --> C : ℝ;  hC : ∀ (x : Space), |F x| ≤ C
  obtain ⟨D,hD⟩ := h.b
  --> D : ℝ;  hD : ∀ (x : Cf (n + 1)), |ψ x| ≤ D
  obtain ⟨R,hR⟩ := f.rad
  --> R : ℝ;  hR : ∀ (x : Space), F x ≠ 0 → ‖x‖ ≤ R
  obtain ⟨S,hS⟩ := h.rad
  --> S : ℝ;  hS : ∀ (x : Cf (n + 1)), ψ x ≠ 0 → ‖x‖ ≤ S
  have m : Measurable fun p : Cf (n+1)×Space => F p.2*ψ (update p.1 i p.2) := (f.m.comp measurable_snd).mul (h.m.comp measurable_update')
  refine ⟨(f.m.comp (measurable_pi_apply i)).mul m.stronglyMeasurable.integral_prod_right'.measurable,⟨C*∫ y, |F y| *D,fun x => ?_⟩,csup (max R S) fun x hx => ?_⟩
  --> x : Cf (n + 1)  ⊢ |F (x i) * An F ψ i x| ≤ C * ∫ (y : Space), |F y| * D
  · rw [abs_mul]
    --> ⊢ |F (x i)| * |An F ψ i x| ≤ C * ∫ (y : Space), |F y| * D
    refine mul_le_mul (hC _) ?_ (abs_nonneg _) ((abs_nonneg _).trans (hC 0))
    --> ⊢ |An F ψ i x| ≤ ∫ (y : Space), |F y| * D
    exact norm_integral_le_of_norm_le (f:=fun y => F y*ψ (update x i y)) (f.int.abs.mul_const D) (.of_forall fun y => by rw [norm_mul]; /-> y : Space  ⊢ ‖F y‖ * ‖ψ (update x i y)‖ ≤ |F y| * D -/ exact mul_le_mul_of_nonneg_left (hD _) (abs_nonneg _))
  --> x : Cf (n + 1);  hx : F (x i) * An F ψ i x ≠ 0  ⊢ ‖x‖ ≤ max R S
  obtain ⟨y,hy⟩ : ∃ y, ψ (update x i y)≠0 := by by_contra! k; /-> k : ∀ (y : Space), ψ (update x i y) = 0  ⊢ False -/ simp [An,k] at hx
  refine (pi_norm_le_iff_of_nonempty _).2 fun j => ?_
  --> j : Fin (n + 1)  ⊢ ‖x j‖ ≤ max R S
  by_cases e : j=i
  --> e : j = i
  · exact e ▸ le_max_of_le_left (hR _ (left_ne_zero_of_mul hx))
  --> e : ¬j = i
  · exact le_max_of_le_right (by simpa [e] using (norm_le_pi_norm _ j).trans (hS _ hy))
def occ (F) (ψ : Cf (n+1) → ℝ) (i) := ∫ x, F (x i)*An F ψ i x*ψ x
lemma hocc (f : BC F) (h : BC ψ) (i) : HI volume (fun z => (∫ y, F y*ψ (ins i y z))^2) (occ F ψ i) :=
  (slice i ((bcA f h i).mul h).int).to (fun z => by
    --> ⊢ (∫ (y : Space), F y * ψ (ins i y z)) ^ 2 = ∫ (y : Space), F (ins i y z i) * An F ψ i (ins i y z) * ψ (ins i y z)
    simp only [Ains,ins0]; rw [sq,←integral_const_mul]; congr 1; ext y; ring) rfl
lemma Aorth (f : BC F) (h : BC ψ) (i j) (ne : i≠j) (p : ∀ x, ψ (x ∘ Equiv.swap i j)= -ψ x) : ∫ x, (F (x i)*An F ψ i x)*(F (x j)*An F ψ j x)=0 := by
  have k (x : Cf (n+1)) : ∫ y, F y*An F ψ j (update x i y)=0 := by
    obtain ⟨D,hD⟩ := h.b
    --> D : ℝ;  hD : ∀ (x : Cf (n + 1)), |ψ x| ≤ D
    have I : Integrable (uncurry fun y w => F y*F w*ψ (update (update x i y) j w)) (volume.prod volume) :=
      (f.int.mul_prod f.int).mul_bdd (h.m.comp (by fun_prop : Continuous fun p : Space×Space => update (update x i p.1) j p.2).measurable).aestronglyMeasurable (.of_forall fun _ => hD _)
    have s := integral_integral_swap I
    --> s : ∫ (x_1 : Space) (y : Space), F x_1 * F y * ψ (update (update x i x_1) j y) = ∫ (y : Space) (x_1 : Space), F x_1 * F y * ψ (update (update x i x_1) j y)
    have e (y w) : F y*F w*ψ (update (update x i y) j w)= -(F w*F y*ψ (update (update x i w) j y)) := by
      rw [←mul_neg,←p,mul_comm (F y)]; congr 2; funext k
      --> k : Fin (n + 1)  ⊢ update (update x i y) j w k = (update (update x i w) j y ∘ ⇑(Equiv.swap i j)) k
      simp only [comp,update_apply,Equiv.swap_apply_def]; /-> ⊢ (if k = j then w else if k = i then y else x k) = if (if k = i then j else if k = j then i else k) = j then y else if (if k = i then j else if k = j then i else k) = i then w else x (if k = i then j else if k = j then i else k) -/ grind
    conv_rhs at s => enter [2,w,2,y]; rw [e]
    --> s : … = ∫ (w : Space) (y : Space), -(F w * F y * ψ (update (update x i w) j y))
    simp only [integral_neg,mul_assoc,integral_const_mul] at s
    --> s : ∫ (x_1 : Space), F x_1 * ∫ (a : Space), F a * ψ (update (update x i x_1) j a) = -∫ (x_1 : Space), F x_1 * ∫ (a : Space), F a * ψ (update (update x i x_1) j a)
    unfold An; /-> ⊢ ∫ (y : Space), F y * ∫ (y_1 : Space), F y_1 * ψ (update (update x i y) j y_1) = 0 -/ linarith
  rw [←(slice i ((bcA f h i).mul (bcA f h j)).int).2]
  --> ⊢ ∫ (x : Cf n), (fun z => ∫ (y : Space), F (ins i y z i) * An F ψ i (ins i y z) * (F (ins i y z j) * An F ψ j (ins i y z))) x = 0
  obtain ⟨j,rfl⟩ := Fin.exists_succAbove_eq ne.symm
  --> j : Fin n;  ne : i ≠ i.succAbove j
  --> p : ∀ (x : Fin (n + 1) → Space), ψ (x ∘ ⇑(Equiv.swap i (i.succAbove j))) = -ψ x
  --> k : ∀ (x : Cf (n + 1)), ∫ (y : Space), F y * An F ψ (i.succAbove j) (update x i y) = 0
  --> ⊢ ∫ (x : Cf n), (fun z => ∫ (y : Space), … * (F (ins i y z (i.succAbove j)) * An F ψ (i.succAbove j) (ins i y z))) x = 0
  refine integral_eq_zero_of_ae (.of_forall fun z => ?_)
  --> z : Cf n
  --> ⊢ (fun z => ∫ (y : Space), F (ins i y z i) * An F ψ i (ins i y z) * (F (ins i y z (i.succAbove j)) * An F ψ (i.succAbove j) (ins i y z))) z = 0 z
  have := congrArg ((F (z j)*∫ w, F w*ψ (ins i w z))*·) (k (ins i 0 z))
  --> this : (F (z j) * ∫ (w : Space), F w * ψ (ins i w z)) * ∫ (y : Space), F y * An F ψ (i.succAbove j) (update (ins i 0 z) i y) = (F (z j) * ∫ (w : Space), F w * ψ (ins i w z)) * 0
  simp only [ins2,mul_zero] at this
  --> this : (F (z j) * ∫ (w : Space), F w * ψ (ins i w z)) * ∫ (y : Space), F y * An F ψ (i.succAbove j) (ins i y z) = 0
  rw [←integral_const_mul (F (z j)*_)] at this
  --> this : ∫ (a : Space), (F (z j) * ∫ (w : Space), F w * ψ (ins i w z)) * (F a * An F ψ (i.succAbove j) (ins i a z)) = 0
  refine Eq.trans ?_ this
  --> ⊢ … = ∫ (a : Space), (F (z j) * ∫ (w : Space), F w * ψ (ins i w z)) * (F a * An F ψ (i.succAbove j) (ins i a z))
  simp only [Ains,ins0,ins1]; congr 1; ext y; /-> y : Space  ⊢ (F y * ∫ (w : Space), F w * ψ (ins i w z)) * (F (z j) * An F ψ (i.succAbove j) (ins i y z)) = … * (F y * An F ψ (i.succAbove j) (ins i y z)) -/ ring
lemma pauli1 (f : BC F) (h : BC ψ) (s : Finset (Fin (n+1))) (p : ∀ i ∈ s, ∀ j ∈ s, i≠j → ∀ x, ψ (x ∘ Equiv.swap i j)= -ψ x) (N : HI volume (fun x => ψ x^2) 1) : ∑ i ∈ s, occ F ψ i ≤ ∫ y, F y^2 := by
  set c := ∫ y, F y^2 with hc
  --> ⊢ ∑ i ∈ s, occ F ψ i ≤ c
  have c0 : 0≤c := integral_nonneg fun _ => sq_nonneg _
  have d (i) : ∫ x, (F (x i)*An F ψ i x)*(F (x i)*An F ψ i x)=c*occ F ψ i := by
    rw [←(slice i ((bcA f h i).mul (bcA f h i)).int).2]
    --> ⊢ ∫ (x : Cf n), (fun z => ∫ (y : Space), F (ins i y z i) * An F ψ i (ins i y z) * (F (ins i y z i) * An F ψ i (ins i y z))) x = c * occ F ψ i
    refine ((hocc f h i).cm c).eq fun z => ?_
    --> z : Cf n  ⊢ … = c * (∫ (y : Space), F y * ψ (ins i y z)) ^ 2
    simp only [Ains,ins0]; rw [hc,←integral_mul_const]; congr 1; ext y; /-> y : Space  ⊢ (F y * ∫ (w : Space), F w * ψ (ins i w z)) * (F y * ∫ (w : Space), F w * ψ (ins i w z)) = F y ^ 2 * (∫ (w : Space), F w * ψ (ins i w z)) ^ 2 -/ ring
  have a : HI volume (fun x => (∑ i ∈ s, F (x i)*An F ψ i x)^2) (c*∑ i ∈ s, occ F ψ i) := by
    refine (HI.sum' s fun i _ => HI.sum' s fun j _ => hi ((bcA f h i).mul (bcA f h j)).int).to (fun x => by rw [sq,Finset.sum_mul_sum]) ?_
    --> ⊢ ∑ i ∈ s, ∑ i_1 ∈ s, ∫ (x : Cf (n + 1)), F (x i) * An F ψ i x * (F (x i_1) * An F ψ i_1 x) = c * ∑ i ∈ s, occ F ψ i
    rw [Finset.mul_sum]; refine Finset.sum_congr rfl fun i k => ?_
    --> i : Fin (n + 1);  k : i ∈ s
    --> ⊢ ∑ i_1 ∈ s, ∫ (x : Cf (n + 1)), F (x i) * An F ψ i x * (F (x i_1) * An F ψ i_1 x) = c * occ F ψ i
    rw [Finset.sum_eq_single_of_mem i k fun j l e => Aorth f h i j e.symm (p i k j l e.symm),d]
  have b : HI volume _ (∑ i ∈ s, occ F ψ i) := HI.sum' s fun i _ => hi ((bcA f h i).mul h).int
  --> b : HI volume (fun x => ∑ i ∈ s, F (x i) * An F ψ i x * ψ x) (∑ i ∈ s, occ F ψ i)
  generalize ∑ i ∈ s, occ F ψ i = t at *
  --> t : ℝ;  a : HI volume (fun x => (∑ i ∈ s, F (x i) * An F ψ i x) ^ 2) (c * t)
  --> b : HI volume (fun x => ∑ i ∈ s, F (x i) * An F ψ i x * ψ x) t  ⊢ t ≤ c
  have := (b.cm (2*t)).le (a.add (N.cm (t^2))) (.of_forall fun x => by
    --> x : Cf (n + 1)
    --> ⊢ 2 * t * ∑ i ∈ s, F (x i) * An F ψ i x * ψ x ≤ (∑ i ∈ s, F (x i) * An F ψ i x) ^ 2 + t ^ 2 * ψ x ^ 2
    rw [←Finset.sum_mul]; /-> ⊢ 2 * t * ((∑ i ∈ s, F (x i) * An F ψ i x) * ψ x) ≤ (∑ i ∈ s, F (x i) * An F ψ i x) ^ 2 + t ^ 2 * ψ x ^ 2 -/ nlinarith [sq_nonneg ((∑ i ∈ s, F (x i)*An F ψ i x)-t*ψ x)])
  --> this : 2 * t * t ≤ c * t + t ^ 2 * 1
  nlinarith
lemma pauli2 (f : BC F) (h : BC ψ) {u} (p : Pauli u ψ) (N : HI volume (fun x => ψ x^2) 1) : ∑ i, occ F ψ i ≤ 2*∫ y, F y^2 := by
  rw [←Finset.sum_filter_add_sum_filter_not _ (fun i : Fin (n+1) => i.val<u),two_mul]
  --> ⊢ ∑ x with ↑x < u, occ F ψ x + ∑ x with ¬↑x < u, occ F ψ x ≤ (∫ (y : Space), F y ^ 2) + ∫ (y : Space), F y ^ 2
  apply add_le_add <;> exact pauli1 f h _ (fun i a j b e => p i j e (by simp at a b; omega)) N
end
abbrev Sp := Metric.sphere (0:Space) 1
def dω : Measure Sp := volume.toSphere
instance : IsFiniteMeasure dω := by unfold dω; infer_instance
lemma sI {f : Sp → ℝ} (h : Continuous f) : Integrable f dω := h.integrable_of_hasCompactSupport (.of_compactSpace _)
lemma sH (f : Sp → ℝ) (h : Continuous f := by fun_prop) : HI dω f (∫ w, f w ∂dω) := hi (sI h)
@[simp] lemma smass : dω.real univ=4*π := by
  rw [dω,Measure.toSphere_real_apply_univ]; simp [Measure.real,EuclideanSpace.volume_ball_fin_three]
  rw [ENNReal.toReal_ofReal (by positivity)]; ring
lemma nsq (x : Space) : ‖x‖^2=x 0^2+x 1^2+x 2^2 := by simp [EuclideanSpace.norm_sq_eq,Fin.sum_univ_three]
lemma s1 (w : Sp) : w.1 0^2+w.1 1^2+w.1 2^2=1 := by rw [←nsq]; simp
lemma nsm {r : ℝ} (h : 0<r) (w : Sp) : ‖r•w.1‖=r := by simp [norm_smul,h.le]
lemma polar0 {F : Space → ℝ} (h : Integrable F) : ∫ x, F x=∫ r in Ioi (0:ℝ), r^2*∫ w, F (r•w.1) ∂dω := …  -- left out, as it's proved elsewhere
lemma polar {F : Space → ℝ} (h : Integrable F) {R : ℝ} (hR : 0≤R) (z : ∀ x, R<‖x‖ → F x=0) (d : ℝ) (g : ℝ → ℝ)
    (e : ∀ r, 0<r → r<R → r≠d → r^2*∫ w, F (r•w.1) ∂dω=g r) : ∫ x, F x=∫ r in 0..R, g r := by
  rw [polar0 h,intervalIntegral.integral_of_le hR,←integral_indicator measurableSet_Ioi,←integral_indicator measurableSet_Ioc]
  --> ⊢ ∫ (x : ℝ), (Ioi 0).indicator (fun r => r ^ 2 * ∫ (w : ↑Sp), F (r • ↑w) ∂dω) x = ∫ (x : ℝ), (Ioc 0 R).indicator g x ∂volume
  apply integral_congr_ae
  --> ⊢ ((Ioi 0).indicator fun r => r ^ 2 * ∫ (w : ↑Sp), F (r • ↑w) ∂dω) =ᵐ[volume] (Ioc 0 R).indicator g
  filter_upwards [Measure.ae_ne volume d,Measure.ae_ne volume R] with r a b
  --> r : ℝ;  a : r ≠ d;  b : r ≠ R
  --> ⊢ (Ioi 0).indicator (fun r => r ^ 2 * ∫ (w : ↑Sp), F (r • ↑w) ∂dω) r = (Ioc 0 R).indicator g r
  by_cases p : 0<r
  --> p : 0 < r
  · by_cases q : r≤R
    --> q : r ≤ R
    · simp [p,q,e r p (lt_of_le_of_ne q b) a]
    --> q : ¬r ≤ R
    · simp [p,q,fun w : Sp => z (r•w.1) (by rw [nsm p]; /-> w : ↑Sp  ⊢ R < r -/ linarith)]
  --> p : ¬0 < r
  · simp [p]
lemma sinv (e : Space ≃ₗᵢ[ℝ] Space) {f : Space → ℝ} (h : Continuous f) : ∫ w, f (e w.1) ∂dω=∫ w, f w.1 ∂dω := …  -- left out, as it's proved elsewhere
abbrev Sm (u : Space → ℝ) := ContDiff ℝ 1 u
def ee (k : Fin 3) : Space := EuclideanSpace.single k 1
def ax (k : Fin 3) (x : Space) : Space := x (k+1)•ee (k+2)-x (k+2)•ee (k+1)
def Dk (k : Fin 3) (u : Space → ℝ) (x : Space) := fderiv ℝ u x (ax k x)
lemma Sm.d {u} (h : Sm u) (x) : HasFDerivAt u (fderiv ℝ u x) x := (h.differentiable (by simp) x).hasFDerivAt
lemma Sm.cd {u} (h : Sm u) : Continuous (fderiv ℝ u) := h.continuous_fderiv (by simp)
lemma Sm.ck {u} (h : Sm u) (k) : Continuous (Dk k u) := by have := h.cd; unfold Dk ax; fun_prop
lemma scont {f : ℝ → Sp → ℝ} (h : Continuous f.uncurry) : Continuous fun t => ∫ w, f t w ∂dω := by
  simpa using continuous_parametric_integral_of_continuous (μ:=dω) h isCompact_univ
lemma sder {f g : ℝ → Sp → ℝ} (h : ∀ t, Continuous (f t)) (k : Continuous g.uncurry) (d : ∀ t w, HasDerivAt (f · w) (g t w) t) (t) :
    HasDerivAt (fun t => ∫ w, f t w ∂dω) (∫ w, g t w ∂dω) t := …  -- left out, as it's proved elsewhere
lemma ibp0 {u} (h : Sm u) (k) : ∫ w, Dk k u w.1 ∂dω=0 := by
  have c := h.cd
  --> c : Continuous (fderiv ℝ u)
  have c' := h.continuous
  --> c' : Continuous u
  let R (t : ℝ) (x : Space) := x k•ee k+cos t•(x-x k•ee k)+sin t•ax k x
  have i (t) : ∫ w, u (R t w.1) ∂dω=∫ w, u w.1 ∂dω := by
    let L : Space →ₗᵢ[ℝ] Space := ⟨⟨⟨R t,fun x y => by simp [R,ax]; module⟩,fun a x => by simp [R,ax]; module⟩,fun x => by
      --> x : Space  ⊢ ‖{ toFun := R t, map_add' := ⋯, map_smul' := ⋯ } x‖ = ‖x‖
      change ‖R t x‖=_
      --> ⊢ ‖R t x‖ = ‖x‖
      rw [←sq_eq_sq₀ (norm_nonneg _) (norm_nonneg _),nsq,nsq]
      --> ⊢ (R t x).ofLp 0 ^ 2 + (R t x).ofLp 1 ^ 2 + (R t x).ofLp 2 ^ 2 = x.ofLp 0 ^ 2 + x.ofLp 1 ^ 2 + x.ofLp 2 ^ 2
      have := sin_sq_add_cos_sq t
      --> this : sin t ^ 2 + cos t ^ 2 = 1
      simp only [R]; clear R
      --> ⊢ (x.ofLp k • ee k + cos t • (x - x.ofLp k • ee k) + sin t • ax k x).ofLp 0 ^ 2 + (x.ofLp k • ee k + cos t • (x - x.ofLp k • ee k) + sin t • ax k x).ofLp 1 ^ 2 + (x.ofLp k • ee k + cos t • (x - x.ofLp k • ee k) + sin t • ax k x).ofLp 2 ^ 2 = …
      fin_cases k <;> simp [ax,ee] <;> grind⟩
    exact sinv (L.toLinearIsometryEquiv rfl) c'
  have := sder (f:=fun t w => u (R t w.1)) (g:=fun t w => fderiv ℝ u (R t w.1) ((-sin t)•(w.1-w.1 k•ee k)+cos t•ax k w.1)) (by unfold R ax; fun_prop) (by unfold R ax Function.uncurry; /-> ⊢ Continuous fun a => (fun t w => (fderiv ℝ u ((↑w).ofLp k • ee k + cos t • (↑w - (↑w).ofLp k • ee k) + sin t • ((↑w).ofLp (k + 1) • ee (k + 2) - (↑w).ofLp (k + 2) • ee (k + 1)))) (-sin t • (↑w - (↑w).ofLp k • ee k) + cos t • ((↑w).ofLp (k + 1) • ee (k + 2) - (↑w).ofLp (k + 2) • ee (k + 1)))) a.1 a.2 -/ fun_prop)
    (fun t w => (h.d _).comp_hasDerivAt t ((((hasDerivAt_cos t).smul_const _).const_add _).add ((hasDerivAt_sin t).smul_const _))) 0
  --> this : HasDerivAt (fun t => ∫ (w : ↑Sp), u (R t ↑w) ∂dω) (∫ (w : ↑Sp), (fderiv ℝ u (R 0 ↑w)) (-sin 0 • (↑w - (↑w).ofLp k • ee k) + cos 0 • ax k ↑w) ∂dω) 0
  simp only [i] at this
  --> this : HasDerivAt (fun t => ∫ (w : ↑Sp), u ↑w ∂dω) … 0
  simpa [R,Dk] using this.unique (hasDerivAt_const _ _)
abbrev MP := MvPolynomial (Fin 3) ℝ
def ev (p : MP) (x : Space) : ℝ := MvPolynomial.eval (fun i => x i) p
open MvPolynomial in
def dk (k : Fin 3) : Derivation ℝ MP MP := (X (k+1):MP)•pderiv (k+2)-(X (k+2):MP)•pderiv (k+1)
@[simp] lemma eva (p q x) : ev (p+q) x=ev p x+ev q x := by simp [ev]
@[simp] lemma evm (p q x) : ev (p*q) x=ev p x*ev q x := by simp [ev]
@[simp] lemma evs (c : ℝ) (q x) : ev (c•q) x=c*ev q x := by simp [ev]
@[simp] lemma ev0 (x) : ev 0 x=0 := by simp [ev]
lemma Dmul {u v} (h : Sm u) (g : Sm v) (k x) : Dk k (fun x => u x*v x) x=u x*Dk k v x+v x*Dk k u x := by
  simp [Dk,((h.d x).fun_mul (g.d x)).fderiv]
lemma evd (p : MP) : Sm (ev p) ∧ ∀ k x, Dk k (ev p) x=ev (dk k p) x := by
  induction p using MvPolynomial.induction_on with
  --> a : ℝ
  --> ⊢ Sm (ev (MvPolynomial.C a)) ∧ ∀ (k : Fin 3) (x : Space), Dk k (ev (MvPolynomial.C a)) x = ev ((dk k) (MvPolynomial.C a)) x
  | C a => unfold ev; /-> ⊢ (Sm fun x => (MvPolynomial.eval fun i => x.ofLp i) (MvPolynomial.C a)) ∧ ∀ (k : Fin 3) (x : Space), Dk k (fun x => (MvPolynomial.eval fun i => x.ofLp i) (MvPolynomial.C a)) x = (MvPolynomial.eval fun i => x.ofLp i) ((dk k) (MvPolynomial.C a)) -/ simp [Dk,contDiff_const]
  | add p q h g =>
    --> p q : MvPolynomial (Fin 3) ℝ
    --> h : Sm (ev p) ∧ ∀ (k : Fin 3) (x : Space), Dk k (ev p) x = ev ((dk k) p) x
    --> g : Sm (ev q) ∧ ∀ (k : Fin 3) (x : Space), Dk k (ev q) x = ev ((dk k) q) x
    --> ⊢ Sm (ev (p + q)) ∧ ∀ (k : Fin 3) (x : Space), Dk k (ev (p + q)) x = ev ((dk k) (p + q)) x
    rw [funext (eva p q)]; refine ⟨h.1.add g.1,fun k x => ?_⟩
    --> k : Fin 3;  x : Space  ⊢ Dk k (fun x => ev p x + ev q x) x = ev ((dk k) (p + q)) x
    simp [←h.2,←g.2,Dk,((h.1.d x).fun_add (g.1.d x)).fderiv]
  | mul_X p i h =>
    --> p : MvPolynomial (Fin 3) ℝ;  i : Fin 3
    --> h : Sm (ev p) ∧ ∀ (k : Fin 3) (x : Space), Dk k (ev p) x = ev ((dk k) p) x
    --> ⊢ Sm (ev (p * MvPolynomial.X i)) ∧ ∀ (k : Fin 3) (x : Space), Dk k (ev (p * MvPolynomial.X i)) x = ev ((dk k) (p * MvPolynomial.X i)) x
    have e : ev (.X i)=(EuclideanSpace.proj i : Space →L[ℝ] ℝ) := by ext x; /-> x : Space  ⊢ ev (MvPolynomial.X i) x = (EuclideanSpace.proj i) x -/ simp [ev]
    have g : Sm (ev (.X i)) := e ▸ ContinuousLinearMap.contDiff _
    rw [funext (evm p _)]; refine ⟨h.1.mul g,fun k x => ?_⟩
    --> k : Fin 3;  x : Space
    --> ⊢ Dk k (fun x => ev p x * ev (MvPolynomial.X i) x) x = ev ((dk k) (p * MvPolynomial.X i)) x
    have : Dk k (ev (.X i)) x=ev (dk k (.X i)) x := by
      rw [Dk,e,ContinuousLinearMap.fderiv]; /-> ⊢ (EuclideanSpace.proj i) (ax k x) = ev ((dk k) (MvPolynomial.X i)) x -/ fin_cases i <;> fin_cases k <;> simp [ax,ee,ev,dk]
    simp [Dmul h.1 g,h.2,this]
@[fun_prop] lemma evc (p) : Continuous (ev p) := (evd p).1.continuous
def Lap (p : MP) (x : Space) := -∑ k, ev (dk k (dk k p)) x
def Eg (n : ℕ) : Submodule ℝ (Sp → ℝ) where
  carrier := {f | ∃ p : MP, ∀ w : Sp, ev p w=f w ∧ Lap p w=n*(n+1)*f w}
  zero_mem' := ⟨0,by simp [Lap]⟩
  add_mem' := by
    --> ⊢ ∀ {a b : ↑Sp → ℝ}, a ∈ {f | ∃ p, ∀ (w : ↑Sp), ev p ↑w = f w ∧ Lap p ↑w = ↑n * (↑n + 1) * f w} → b ∈ {f | ∃ p, ∀ (w : ↑Sp), ev p ↑w = f w ∧ Lap p ↑w = ↑n * (↑n + 1) * f w} → a + b ∈ {f | ∃ p, ∀ (w : ↑Sp), ev p ↑w = f w ∧ Lap p ↑w = ↑n * (↑n + 1) * f w}
    rintro f g ⟨p,h⟩ ⟨q,k⟩
    --> f g : ↑Sp → ℝ;  p : MP;  h : ∀ (w : ↑Sp), ev p ↑w = f w ∧ Lap p ↑w = ↑n * (↑n + 1) * f w;  q : MP
    --> k : ∀ (w : ↑Sp), ev q ↑w = g w ∧ Lap q ↑w = ↑n * (↑n + 1) * g w
    --> ⊢ f + g ∈ {f | ∃ p, ∀ (w : ↑Sp), ev p ↑w = f w ∧ Lap p ↑w = ↑n * (↑n + 1) * f w}
    refine ⟨p+q,fun w => ⟨by simp [h w,k w],?_⟩⟩
    --> w : ↑Sp  ⊢ Lap (p + q) ↑w = ↑n * (↑n + 1) * (f + g) w
    rw [Pi.add_apply,mul_add,←(h w).2,←(k w).2]; simp [Lap,Finset.sum_add_distrib]; /-> ⊢ -∑ x, ev ((dk x) ((dk x) q)) ↑w + -∑ x, ev ((dk x) ((dk x) p)) ↑w = -∑ x, ev ((dk x) ((dk x) p)) ↑w + -∑ x, ev ((dk x) ((dk x) q)) ↑w -/ ring
  smul_mem' := by
    --> ⊢ ∀ (c : ℝ) {x : ↑Sp → ℝ}, x ∈ {f | ∃ p, ∀ (w : ↑Sp), ev p ↑w = f w ∧ Lap p ↑w = ↑n * (↑n + 1) * f w} → c • x ∈ {f | ∃ p, ∀ (w : ↑Sp), ev p ↑w = f w ∧ Lap p ↑w = ↑n * (↑n + 1) * f w}
    rintro c f ⟨p,h⟩
    --> c : ℝ;  f : ↑Sp → ℝ;  p : MP;  h : ∀ (w : ↑Sp), ev p ↑w = f w ∧ Lap p ↑w = ↑n * (↑n + 1) * f w
    --> ⊢ c • f ∈ {f | ∃ p, ∀ (w : ↑Sp), ev p ↑w = f w ∧ Lap p ↑w = ↑n * (↑n + 1) * f w}
    refine ⟨c•p,fun w => ⟨by simp [h w],?_⟩⟩
    --> w : ↑Sp  ⊢ Lap (c • p) ↑w = ↑n * (↑n + 1) * (c • f) w
    have := (h w).2
    --> this : Lap p ↑w = ↑n * (↑n + 1) * f w
    simp [Lap,←Finset.mul_sum] at this ⊢; /-> this : -∑ k, ev ((dk k) ((dk k) p)) ↑w = ↑n * (↑n + 1) * f w  ⊢ -(c * ∑ i, ev ((dk i) ((dk i) p)) ↑w) = ↑n * (↑n + 1) * (c * f w) -/ linear_combination c*this
lemma ibp {u} (h : Sm u) (p : MP) : HI dω (fun w => ∑ k, Dk k u w*ev (dk k p) w) (∫ w, u w*Lap p w ∂dω) := by
  have c := h.continuous
  --> c : Continuous u
  have a (k) : HI dω (fun w => Dk k (fun x => u x*ev (dk k p) x) w) 0 := ⟨sI ((Sm.ck (h.mul (evd _).1) k).comp continuous_subtype_val),ibp0 (h.mul (evd _).1) k⟩
  refine ((HI.sum a).add (sH (fun w => u w*Lap p w) (by unfold Lap; fun_prop))).to (fun w => ?_) (by simp)
  --> w : ↑Sp
  --> ⊢ ∑ k, Dk k u ↑w * ev ((dk k) p) ↑w = ∑ i, Dk i (fun x => u x * ev ((dk i) p) x) ↑w + u ↑w * Lap p ↑w
  simp only [Dmul h (evd _).1,(evd _).2,Lap,Fin.sum_univ_three]; /-> ⊢ Dk 0 u ↑w * ev ((dk 0) p) ↑w + Dk 1 u ↑w * ev ((dk 1) p) ↑w + Dk 2 u ↑w * ev ((dk 2) p) ↑w = u ↑w * ev ((dk 0) ((dk 0) p)) ↑w + ev ((dk 0) p) ↑w * Dk 0 u ↑w + (u ↑w * ev ((dk 1) ((dk 1) p)) ↑w + ev ((dk 1) p) ↑w * Dk 1 u ↑w) + (u ↑w * ev ((dk 2) ((dk 2) p)) ↑w + ev ((dk 2) p) ↑w * Dk 2 u ↑w) + u ↑w * -(ev ((dk 0) ((dk 0) p)) ↑w + ev ((dk 1) ((dk 1) p)) ↑w + ev ((dk 2) ((dk 2) p)) ↑w) -/ ring
def mo (a b c : ℕ) (w : Sp) : ℝ := w.1 0^a*w.1 1^b*w.1 2^c
def mp (a b c : ℕ) : MP := .X 0^a*.X 1^b*.X 2^c
lemma evmp (a b c) (w : Sp) : ev (mp a b c) w=mo a b c w := by simp [ev,mp,mo]
def c2 (a : ℕ) : ℝ := a*(a-1:ℕ)
lemma Lmp (a b c : ℕ) (w : Sp) : Lap (mp a b c) w=(a+b+c)*(a+b+c+1)*mo a b c w-(c2 a*mo (a-1-1) b c w+c2 b*mo a (b-1-1) c w+c2 c*mo a b (c-1-1) w) := by
  have p (a : ℕ) (x : ℝ) : x*(a*x^(a-1))=a*x^a := by cases a <;> simp; /-> ⊢ x * ((↑n✝ + 1) * x ^ n✝) = (↑n✝ + 1) * x ^ (n✝ + 1) -/ ring
  have q (a : ℕ) (x : ℝ) : x^2*(c2 a*x^(a-1-1))=a*(a-1)*x^a := by rcases a with _|_|a <;> simp [c2]; /-> ⊢ x ^ 2 * ((↑a + 1 + 1) * (↑a + 1) * x ^ a) = (↑a + 1 + 1) * (↑a + 1) * x ^ (a + 1 + 1) -/ ring
  have s := s1 w
  --> s : (↑w).ofLp 0 ^ 2 + (↑w).ofLp 1 ^ 2 + (↑w).ofLp 2 ^ 2 = 1
  simp [Lap,Fin.sum_univ_three,dk,mp,ev,mo]
  generalize w.1 0=x,w.1 1=y,w.1 2=z at *
  --> x y z : ℝ;  s : x ^ 2 + y ^ 2 + z ^ 2 = 1  ⊢ (long)
  unfold c2 at *
  --> q : ∀ (a : ℕ) (x : ℝ), x ^ 2 * (↑a * ↑(a - 1) * x ^ (a - 1 - 1)) = ↑a * (↑a - 1) * x ^ a  ⊢ (long)
  linear_combination q a x*y^b*z^c+q b y*x^a*z^c+q c z*x^a*y^b
    +2*p a x*(y^b*z^c+y*(b*y^(b-1))*z^c+z*(c*z^(c-1))*y^b)+2*p b y*((1+a)*x^a*z^c+x^a*z*(c*z^(c-1)))+2*p c z*((1+a+b)*x^a*y^b)
    -s*(a*(a-1:ℕ)*x^(a-1-1)*y^b*z^c+b*(b-1:ℕ)*y^(b-1-1)*x^a*z^c+c*(c-1:ℕ)*z^(c-1-1)*x^a*y^b)
def Fl (n : ℕ) : Submodule ℝ (Sp → ℝ) where
  carrier := {f | ∃ g : Fin n → Sp → ℝ, (∀ j : Fin n, g j ∈ Eg j) ∧ f=∑ j, g j}
  zero_mem' := ⟨0,by simp⟩
  add_mem' := by rintro _ _ ⟨p,h,rfl⟩ ⟨q,k,rfl⟩; /-> p : Fin n → ↑Sp → ℝ;  h : ∀ (j : Fin n), p j ∈ Eg ↑j;  q : Fin n → ↑Sp → ℝ;  k : ∀ (j : Fin n), q j ∈ Eg ↑j  ⊢ ∑ j, p j + ∑ j, q j ∈ {f | ∃ g, (∀ (j : Fin n), g j ∈ Eg ↑j) ∧ f = ∑ j, g j} -/ exact ⟨p+q,fun j => add_mem (h j) (k j),by simp [Finset.sum_add_distrib]⟩
  smul_mem' := by rintro c _ ⟨p,h,rfl⟩; /-> c : ℝ;  p : Fin n → ↑Sp → ℝ;  h : ∀ (j : Fin n), p j ∈ Eg ↑j  ⊢ c • ∑ j, p j ∈ {f | ∃ g, (∀ (j : Fin n), g j ∈ Eg ↑j) ∧ f = ∑ j, g j} -/ exact ⟨c•p,fun j => Submodule.smul_mem _ _ (h j),by simp [Finset.smul_sum]⟩
lemma EF {j n f} (h : j<n) (k : f ∈ Eg j) : f ∈ Fl n :=
  ⟨fun i => if i=⟨j,h⟩ then f else 0,fun i => by dsimp only; split_ifs with e <;> simp [*],by simp⟩
lemma FF {j n f} (h : j≤n) (k : f ∈ Fl j) : f ∈ Fl n := by
  obtain ⟨g,k,rfl⟩ := k; /-> g : Fin j → ↑Sp → ℝ;  k : ∀ (j_1 : Fin j), g j_1 ∈ Eg ↑j_1  ⊢ ∑ j, g j ∈ Fl n -/ exact sum_mem fun i _ => EF (by omega) (k i)
lemma moF (n : ℕ) : ∀ a b c, a+b+c<n → mo a b c ∈ Fl n := by
  induction n with
  --> ⊢ ∀ (a b c : ℕ), a + b + c < 0 → mo a b c ∈ Fl 0
  | zero => simp
  | succ n ih =>
    --> ih : ∀ (a b c : ℕ), a + b + c < n → mo a b c ∈ Fl n
    --> ⊢ ∀ (a b c : ℕ), a + b + c < n + 1 → mo a b c ∈ Fl (n + 1)
    intro a b c h
    --> a b c : ℕ;  h : a + b + c < n + 1
    by_cases l : a+b+c<n
    --> l : a + b + c < n
    · exact FF (by omega) (ih _ _ _ l)
    --> l : ¬a + b + c < n
    have e : (a+b+c:ℝ)=n := by norm_cast; /-> ⊢ a + b + c = n -/ omega
    have t (d a b c) (h : 2≤d → a+b+c<n) : c2 d•mo a b c ∈ Fl n := by
      rcases d with _|_|d
      --> h : 2 ≤ 0 → a + b + c < n  ⊢ c2 0 • mo a b c ∈ Fl n
      · simp [c2]
      --> h : 2 ≤ 0 + 1 → a + b + c < n  ⊢ c2 (0 + 1) • mo a b c ∈ Fl n
      · simp [c2]
      --> h : 2 ≤ d + 1 + 1 → a + b + c < n  ⊢ c2 (d + 1 + 1) • mo a b c ∈ Fl n
      exact Submodule.smul_mem _ _ (ih _ _ _ (h (by omega)))
    obtain ⟨g,hg,E⟩ := add_mem (add_mem (t a (a-1-1) b c (by omega)) (t b a (b-1-1) c (by omega))) (t c a b (c-1-1) (by omega))
    --> g : Fin n → ↑Sp → ℝ;  hg : ∀ (j : Fin n), g j ∈ Eg ↑j
    --> E : c2 a • mo (a - 1 - 1) b c + c2 b • mo a (b - 1 - 1) c + c2 c • mo a b (c - 1 - 1) = ∑ j, g j
    let z (j : Fin n) : ℝ := (j.1*(j.1+1)-n*(n+1))⁻¹
    refine (Submodule.add_mem_iff_left _ (y:=∑ j, z j•g j) (sum_mem fun j _ => Submodule.smul_mem _ _ (EF (by omega) (hg j)))).1 (EF n.lt_succ_self ?_)
    --> ⊢ mo a b c + ∑ j, z j • g j ∈ Eg n
    choose p hp using hg
    --> p : Fin n → MP
    --> hp : ∀ (j : Fin n) (w : ↑Sp), ev (p j) ↑w = g j w ∧ Lap (p j) ↑w = ↑↑j * (↑↑j + 1) * g j w
    have es (p : Fin n → MP) (x) : ev (∑ j, p j) x=∑ j, ev (p j) x := by simp [ev]
    refine ⟨mp a b c+∑ j, z j•p j,fun w => ⟨by simp [es,evmp,(hp _ w).1],?_⟩⟩
    --> w : ↑Sp  ⊢ Lap (mp a b c + ∑ j, z j • p j) ↑w = ↑n * (↑n + 1) * (mo a b c + ∑ j, z j • g j) w
    have L : Lap (mp a b c+∑ j, z j•p j) w=Lap (mp a b c) w+∑ j, z j*Lap (p j) w := by
      simp [Lap,es,Fin.sum_univ_three,mul_add,Finset.sum_add_distrib]; ring
    have M (j) : z j*Lap (p j) w=g j w+n*(n+1)*(z j*g j w) := by
      have : (j.1:ℝ)<n := by exact_mod_cast j.2
      have : z j*(j.1*(j.1+1)-n*(n+1))=1 := inv_mul_cancel₀ (by nlinarith [j.1.cast_nonneg (α:=ℝ)])
      rw [(hp j w).2]; /-> ⊢ z j * (↑↑j * (↑↑j + 1) * g j w) = g j w + ↑n * (↑n + 1) * (z j * g j w) -/ linear_combination this*g j w
    have E := congrFun E w
    --> E : (c2 a • mo (a - 1 - 1) b c + c2 b • mo a (b - 1 - 1) c + c2 c • mo a b (c - 1 - 1)) w = (∑ j, g j) w
    simp at E
    --> E : c2 a * mo (a - 1 - 1) b c w + c2 b * mo a (b - 1 - 1) c w + c2 c * mo a b (c - 1 - 1) w = ∑ c, g c w
    rw [L,Lmp,e,E]; simp [M,Finset.sum_add_distrib,←Finset.mul_sum]; /-> ⊢ ↑n * (↑n + 1) * mo a b c w - ∑ c, g c w + (∑ c, g c w + ↑n * (↑n + 1) * ∑ i, z i * g i w) = ↑n * (↑n + 1) * (mo a b c w + ∑ i, z i * g i w) -/ ring
lemma evF (p : MP) : ∃ n, (fun w : Sp => ev p w) ∈ Fl n := by
  induction p using MvPolynomial.induction_on' with
  | monomial d a =>
    --> d : Fin 3 →₀ ℕ;  a : ℝ  ⊢ ∃ n, (fun w => ev ((MvPolynomial.monomial d) a) ↑w) ∈ Fl n
    refine ⟨d 0+d 1+d 2+1,?_⟩
    --> ⊢ (fun w => ev ((MvPolynomial.monomial d) a) ↑w) ∈ Fl (d 0 + d 1 + d 2 + 1)
    convert Submodule.smul_mem _ a (moF _ (d 0) (d 1) (d 2) (Nat.lt_succ_self _)) using 1
    --> ⊢ (fun w => ev ((MvPolynomial.monomial d) a) ↑w) = a • mo (d 0) (d 1) (d 2)
    ext w; /-> w : ↑Sp  ⊢ ev ((MvPolynomial.monomial d) a) ↑w = (a • mo (d 0) (d 1) (d 2)) w -/ simp [ev,mo,MvPolynomial.eval_monomial,Fin.prod_univ_three]
  | add p q h k =>
    --> p q : MvPolynomial (Fin 3) ℝ;  h : ∃ n, (fun w => ev p ↑w) ∈ Fl n;  k : ∃ n, (fun w => ev q ↑w) ∈ Fl n
    --> ⊢ ∃ n, (fun w => ev (p + q) ↑w) ∈ Fl n
    obtain ⟨n,h⟩ := h; obtain ⟨m,k⟩ := k
    --> n : ℕ;  h : (fun w => ev p ↑w) ∈ Fl n;  m : ℕ;  k : (fun w => ev q ↑w) ∈ Fl m
    simp only [eva]
    --> ⊢ ∃ n, (fun w => ev p ↑w + ev q ↑w) ∈ Fl n
    exact ⟨n+m,(Fl _).add_mem (FF (by omega) h) (FF (by omega) k)⟩
lemma dens {u : Sp → ℝ} (h : Continuous u) {e : ℝ} (he : 0<e) : ∃ p, ∀ w : Sp, |ev p w-u w|<e := …  -- left out, as it's proved elsewhere
lemma eigI {u} (h : Sm u) {p : MP} {l : ℝ} (e : ∀ w : Sp, Lap p w=l*ev p w) : HI dω (fun w => ∑ k, Dk k u w*ev (dk k p) w) (l*∫ w, u w*ev p w ∂dω) := by
  simpa only [e,mul_left_comm _ l,integral_const_mul] using ibp h p
lemma Lsym (p q : MP) : ∫ w, ev p w*Lap q w ∂dω=∫ w, Lap p w*ev q w ∂dω := by
  simp only [mul_comm (Lap p _)]
  --> ⊢ ∫ (w : ↑Sp), ev p ↑w * Lap q ↑w ∂dω = ∫ (w : ↑Sp), ev q ↑w * Lap p ↑w ∂dω
  rw [←(ibp (evd p).1 q).2,←(ibp (evd q).1 p).2]; /-> ⊢ ∫ (x : ↑Sp), (fun w => ∑ k, Dk k (ev p) ↑w * ev ((dk k) q) ↑w) x ∂dω = ∫ (x : ↑Sp), (fun w => ∑ k, Dk k (ev q) ↑w * ev ((dk k) p) ↑w) x ∂dω -/ simp only [(evd _).2,mul_comm]
lemma eorth {p q : MP} {i j : ℕ} (n : i≠j) (e : ∀ w : Sp, Lap p w=i*(i+1)*ev p w) (f : ∀ w : Sp, Lap q w=j*(j+1)*ev q w) : ∫ w, ev p w*ev q w ∂dω=0 := by
  have := Lsym p q
  --> this : ∫ (w : ↑Sp), ev p ↑w * Lap q ↑w ∂dω = ∫ (w : ↑Sp), Lap p ↑w * ev q ↑w ∂dω
  simp only [e,f,mul_left_comm (ev p _),mul_assoc,integral_const_mul] at this
  --> this : ↑j * ((↑j + 1) * ∫ (a : ↑Sp), ev p ↑a * ev q ↑a ∂dω) = ↑i * ((↑i + 1) * ∫ (a : ↑Sp), ev p ↑a * ev q ↑a ∂dω)
  have k : ((i:ℝ)-j)*(i+j+1)≠0 := mul_ne_zero (sub_ne_zero.2 (by exact_mod_cast n)) (by positivity)
  apply mul_left_cancel₀ k; /-> ⊢ (↑i - ↑j) * (↑i + ↑j + 1) * ∫ (w : ↑Sp), ev p ↑w * ev q ↑w ∂dω = (↑i - ↑j) * (↑i + ↑j + 1) * 0 -/ linarith
lemma dual {u : Sp → ℝ} (h : Continuous u) {Q : ℝ} (H : ∀ p : MP, 2*(∫ w, u w*ev p w ∂dω)-(∫ w, ev p w^2 ∂dω)≤Q) : ∫ w, u w^2 ∂dω≤Q := by
  refine le_of_forall_pos_le_add fun e he => ?_
  --> e : ℝ;  he : 0 < e  ⊢ ∫ (w : ↑Sp), u w ^ 2 ∂dω ≤ Q + e
  obtain ⟨p,hp⟩ := dens h (e:=√(e/(4*π))) (by positivity)
  --> p : MP;  hp : ∀ (w : ↑Sp), |ev p ↑w - u w| < √(e / (4 * π))
  have := (((sH fun w => u w^2).add (sH fun w => ev p w^2)).sub ((sH fun w => u w*ev p w).cm 2)).le (sH fun _ => e/(4*π)) (.of_forall fun w => by
    --> w : ↑Sp  ⊢ u w ^ 2 + ev p ↑w ^ 2 - 2 * (u w * ev p ↑w) ≤ e / (4 * π)
    have := (lt_sqrt (abs_nonneg _)).1 (hp w)
    --> this : |ev p ↑w - u w| ^ 2 < e / (4 * π)
    rw [sq_abs] at this; /-> this : (ev p ↑w - u w) ^ 2 < e / (4 * π) -/ linarith)
  --> this : ∫ (w : ↑Sp), u w ^ 2 ∂dω + ∫ (w : ↑Sp), ev p ↑w ^ 2 ∂dω - 2 * ∫ (w : ↑Sp), u w * ev p ↑w ∂dω ≤ ∫ (w : ↑Sp), e / (4 * π) ∂dω
  rw [integral_const,smass,smul_eq_mul,mul_div_cancel₀ _ (by positivity)] at this
  --> this : ∫ (w : ↑Sp), u w ^ 2 ∂dω + ∫ (w : ↑Sp), ev p ↑w ^ 2 ∂dω - 2 * ∫ (w : ↑Sp), u w * ev p ↑w ∂dω ≤ e
  linarith [H p]
def an (m : Fin 4) : ℕ := if m=0 then 0 else 1
def ka (l : ℕ) : ℝ := √((2*l+1)/(4*π))
lemma ka2 (l) : ka l^2=(2*l+1)/(4*π) := sq_sqrt (by positivity)
def yp (m : Fin 4) : MP := ka (an m)• (![1,.X 0,.X 1,.X 2] m : MP)
abbrev Y (m) := ev (yp m)
lemma Yv (m x) : Y m x=ka (an m)*![1,x 0,x 1,x 2] m := by fin_cases m <;> simp [yp,ev]
lemma LY (m) (w : Sp) : Lap (yp m) w=an m*(an m+1)*Y m w := by
  fin_cases m <;> simp [Lap,yp,ev,dk,an,Fin.sum_univ_three] <;> ring
@[fun_prop] lemma moc (a b c) : Continuous (mo a b c) := by unfold mo; fun_prop
def Mo (a b c) := ∫ w, mo a b c w ∂dω
lemma Mo0 : Mo 0 0 0=4*π := by simp [Mo,mo]
lemma mrec (a b c : ℕ) : (a+b+c)*(a+b+c+1)*Mo a b c-(c2 a*Mo (a-1-1) b c+c2 b*Mo a (b-1-1) c+c2 c*Mo a b (c-1-1))=0 := by
  have k (a b c) : HI dω (mo a b c) (Mo a b c) := sH _ (moc _ _ _)
  rw [←(((k _ _ _).cm _).sub ((((k _ _ _).cm _).add ((k _ _ _).cm _)).add ((k _ _ _).cm _))).eq (Lmp a b c)]
  --> ⊢ ∫ (x : ↑Sp), Lap (mp a b c) ↑x ∂dω = 0
  have := Lsym 1 (mp a b c)
  --> this : ∫ (w : ↑Sp), ev 1 ↑w * Lap (mp a b c) ↑w ∂dω = ∫ (w : ↑Sp), Lap 1 ↑w * ev (mp a b c) ↑w ∂dω
  simpa [show ∀ x, Lap 1 x=0 by simp [Lap],show ∀ x, ev 1 x=1 by simp [ev]] using this
lemma YY (m n) : HI dω (fun w => Y m w*Y n w) (if m=n then 1 else 0) := by
  let d (k : Fin 4) : ℕ := (if m=k then 1 else 0)+(if n=k then 1 else 0)
  refine ((show HI dω _ (Mo (d 1) (d 2) (d 3)) from sH _ (moc _ _ _)).cm (ka (an m)*ka (an n))).to (fun w => ?_) ?_
  --> w : ↑Sp  ⊢ Y m ↑w * Y n ↑w = ka (an m) * ka (an n) * mo (d 1) (d 2) (d 3) w
  · simp only [Yv,d]; /-> ⊢ ka (an m) * ![1, (↑w).ofLp 0, (↑w).ofLp 1, (↑w).ofLp 2] m * (ka (an n) * ![1, (↑w).ofLp 0, (↑w).ofLp 1, (↑w).ofLp 2] n) = ka (an m) * ka (an n) * mo ((if m = 1 then 1 else 0) + if n = 1 then 1 else 0) ((if m = 2 then 1 else 0) + if n = 2 then 1 else 0) ((if m = 3 then 1 else 0) + if n = 3 then 1 else 0) w -/ fin_cases m <;> fin_cases n <;> simp [mo] <;> ring
  --> ⊢ ka (an m) * ka (an n) * Mo (d 1) (d 2) (d 3) = if m = n then 1 else 0
  have r := mrec (d 1) (d 2) (d 3)
  --> r : (↑(d 1) + ↑(d 2) + ↑(d 3)) * (↑(d 1) + ↑(d 2) + ↑(d 3) + 1) * Mo (d 1) (d 2) (d 3) - (c2 (d 1) * Mo (d 1 - 1 - 1) (d 2) (d 3) + c2 (d 2) * Mo (d 1) (d 2 - 1 - 1) (d 3) + c2 (d 3) * Mo (d 1) (d 2) (d 3 - 1 - 1)) = 0
  have a := (eq_div_iff (by positivity)).1 (ka2 0)
  --> a : ka 0 ^ 2 * (4 * π) = 2 * ↑0 + 1
  have b := (eq_div_iff (by positivity)).1 (ka2 1)
  --> b : ka 1 ^ 2 * (4 * π) = 2 * ↑1 + 1
  simp only [d] at r ⊢; clear d; push_cast at a b
  --> a : ka 0 ^ 2 * (4 * π) = 2 * 0 + 1;  b : ka 1 ^ 2 * (4 * π) = 2 * 1 + 1
  --> ⊢ ka (an m) * ka (an n) * Mo ((if m = 1 then 1 else 0) + if n = 1 then 1 else 0) ((if m = 2 then 1 else 0) + if n = 2 then 1 else 0) ((if m = 3 then 1 else 0) + if n = 3 then 1 else 0) = if m = n then 1 else 0
  fin_cases m <;> fin_cases n <;> simp [an,c2,Mo0] at r ⊢ <;> grind
lemma projO {u : Sp → ℝ} (h : Continuous u) (n) : HI dω (fun w => (u w-∑ m, (∫ v, u v*Y m v ∂dω)*Y m w)*Y n w) 0 :=
  ((sH fun w => u w*Y n w).sub (HI.sum fun m => (YY m n).cm (∫ v, u v*Y m v ∂dω))).to (fun w => by simp [sub_mul,Finset.sum_mul,mul_assoc]) (by simp)
lemma pyth {u : Sp → ℝ} (h : Continuous u) : ∫ w, (u w-∑ m, (∫ v, u v*Y m v ∂dω)*Y m w)^2 ∂dω=(∫ w, u w^2 ∂dω)-∑ m, (∫ v, u v*Y m v ∂dω)^2 := by
  refine (((sH fun w => u w^2).sub (HI.sum fun m => ((sH fun w => u w*Y m w).add (projO h m)).cm (∫ v, u v*Y m v ∂dω))).eq fun w => ?_).trans (by simp [sq])
  --> w : ↑Sp
  --> ⊢ … = u w ^ 2 - ∑ i, (∫ (v : ↑Sp), u v * Y i ↑v ∂dω) * (u w * Y i ↑w + (u w - ∑ m, (∫ (v : ↑Sp), u v * Y m ↑v ∂dω) * Y m ↑w) * Y i ↑w)
  simp only [Fin.sum_univ_four]; ring
lemma lowz {q : MP} {j : ℕ} (hj : j<2) (e : ∀ w : Sp, Lap q w=j*(j+1)*ev q w) (o : ∀ m, ∫ w, ev q w*Y m w ∂dω=0) : ∀ᵐ w : Sp ∂dω, ev q w=0 := by
  have K (n : ℕ) : ∀ a b c, a+b+c<n → ∫ w, ev q w*mo a b c w ∂dω=0 := by
    induction n with
    --> ⊢ ∀ (a b c : ℕ), a + b + c < 0 → ∫ (w : ↑Sp), ev q ↑w * mo a b c w ∂dω = 0
    | zero => simp
    | succ n ih =>
      --> ih : ∀ (a b c : ℕ), a + b + c < n → ∫ (w : ↑Sp), ev q ↑w * mo a b c w ∂dω = 0
      --> ⊢ ∀ (a b c : ℕ), a + b + c < n + 1 → ∫ (w : ↑Sp), ev q ↑w * mo a b c w ∂dω = 0
      intro a b c h
      --> a b c : ℕ;  h : a + b + c < n + 1
      by_cases l : a+b+c<2
      --> l : a + b + c < 2
      · have o (m) : ∫ w, ev q w*![1,w.1 0,w.1 1,w.1 2] m ∂dω=0 := by
          have := o m
          --> this : ∫ (w : ↑Sp), ev q ↑w * Y m ↑w ∂dω = 0
          simp only [Yv,mul_left_comm (ev q _),integral_const_mul] at this
          --> this : ka (an m) * ∫ (a : ↑Sp), ev q ↑a * ![1, (↑a).ofLp 0, (↑a).ofLp 1, (↑a).ofLp 2] m ∂dω = 0
          exact (mul_eq_zero.1 this).resolve_left (by unfold ka; /-> ⊢ ¬√((2 * ↑(an m) + 1) / (4 * π)) = 0 -/ positivity)
        obtain ⟨rfl,rfl,rfl⟩|⟨rfl,rfl,rfl⟩|⟨rfl,rfl,rfl⟩|⟨rfl,rfl,rfl⟩ : (a=0∧b=0∧c=0)∨(a=1∧b=0∧c=0)∨(a=0∧b=1∧c=0)∨(a=0∧b=0∧c=1) := by omega
        --> ⊢ ∫ (w : ↑Sp), ev q ↑w * mo 0 0 0 w ∂dω = 0
        · simpa [mo] using o 0
        --> ⊢ ∫ (w : ↑Sp), ev q ↑w * mo 1 0 0 w ∂dω = 0
        · simpa [mo] using o 1
        --> ⊢ ∫ (w : ↑Sp), ev q ↑w * mo 0 1 0 w ∂dω = 0
        · simpa [mo] using o 2
        --> ⊢ ∫ (w : ↑Sp), ev q ↑w * mo 0 0 1 w ∂dω = 0
        · simpa [mo] using o 3
      --> l : ¬a + b + c < 2
      have t (d a b c) (h : 2≤d → a+b+c<n) : HI dω (fun w => c2 d*(ev q w*mo a b c w)) 0 := by
        refine ((sH fun w => ev q w*mo a b c w).cm (c2 d)).to (fun _ => rfl) ?_
        --> ⊢ c2 d * ∫ (w : ↑Sp), ev q ↑w * mo a b c w ∂dω = 0
        rcases d with _|_|d
        --> h : 2 ≤ 0 → a + b + c < n  ⊢ c2 0 * ∫ (w : ↑Sp), ev q ↑w * mo a b c w ∂dω = 0
        · simp [c2]
        --> h : 2 ≤ 0 + 1 → a + b + c < n  ⊢ c2 (0 + 1) * ∫ (w : ↑Sp), ev q ↑w * mo a b c w ∂dω = 0
        · simp [c2]
        --> h : 2 ≤ d + 1 + 1 → a + b + c < n  ⊢ c2 (d + 1 + 1) * ∫ (w : ↑Sp), ev q ↑w * mo a b c w ∂dω = 0
        simp [ih _ _ _ (h (by omega))]
      have := (((sH fun w => ev q w*mo a b c w).cm ((a+b+c)*(a+b+c+1))).sub (((t a (a-1-1) b c (by omega)).add (t b a (b-1-1) c (by omega))).add (t c a b (c-1-1) (by omega)))).eq (g:=fun w : Sp => ev q w*Lap (mp a b c) w) fun w => by rw [Lmp]; /-> w : ↑Sp  ⊢ ev q ↑w * ((↑a + ↑b + ↑c) * (↑a + ↑b + ↑c + 1) * mo a b c w - (c2 a * mo (a - 1 - 1) b c w + c2 b * mo a (b - 1 - 1) c w + c2 c * mo a b (c - 1 - 1) w)) = (↑a + ↑b + ↑c) * (↑a + ↑b + ↑c + 1) * (ev q ↑w * mo a b c w) - (c2 a * (ev q ↑w * mo (a - 1 - 1) b c w) + c2 b * (ev q ↑w * mo a (b - 1 - 1) c w) + c2 c * (ev q ↑w * mo a b (c - 1 - 1) w)) -/ ring
      --> this : ∫ (x : ↑Sp), ev q ↑x * Lap (mp a b c) ↑x ∂dω = (↑a + ↑b + ↑c) * (↑a + ↑b + ↑c + 1) * ∫ (w : ↑Sp), ev q ↑w * mo a b c w ∂dω - (0 + 0 + 0)
      rw [Lsym] at this
      --> this : ∫ (w : ↑Sp), Lap q ↑w * ev (mp a b c) ↑w ∂dω = …
      simp only [e,evmp,mul_assoc,integral_const_mul] at this
      --> this : ↑j * ((↑j + 1) * ∫ (a_1 : ↑Sp), ev q ↑a_1 * mo a b c a_1 ∂dω) = (↑a + ↑b + ↑c) * ((↑a + ↑b + ↑c + 1) * …) - (0 + 0 + 0)
      have k : (j*(j+1):ℝ)<(a+b+c)*(a+b+c+1) := by norm_cast; /-> ⊢ j * (j + 1) < (a + b + c) * (a + b + c + 1) -/ exact Nat.mul_lt_mul'' (by omega) (by omega)
      apply mul_left_cancel₀ (sub_pos.2 k).ne'; /-> ⊢ ((↑a + ↑b + ↑c) * (↑a + ↑b + ↑c + 1) - ↑j * (↑j + 1)) * … = ((↑a + ↑b + ↑c) * (↑a + ↑b + ↑c + 1) - ↑j * (↑j + 1)) * 0 -/ linarith
  have P (p : MP) : ∫ w, ev q w*ev p w ∂dω=0 := by
    induction p using MvPolynomial.induction_on' with
    | monomial d a =>
      --> d : Fin 3 →₀ ℕ;  a : ℝ  ⊢ ∫ (w : ↑Sp), ev q ↑w * ev ((MvPolynomial.monomial d) a) ↑w ∂dω = 0
      rw [((sH fun w => ev q w*mo (d 0) (d 1) (d 2) w).cm a).eq fun w => by simp [ev,mo,MvPolynomial.eval_monomial,Fin.prod_univ_three]; ring,K _ _ _ _ (Nat.lt_succ_self _),mul_zero]
    --> p r : MvPolynomial (Fin 3) ℝ;  h : ∫ (w : ↑Sp), ev q ↑w * ev p ↑w ∂dω = 0
    --> k : ∫ (w : ↑Sp), ev q ↑w * ev r ↑w ∂dω = 0  ⊢ ∫ (w : ↑Sp), ev q ↑w * ev (p + r) ↑w ∂dω = 0
    | add p r h k => simp only [eva,mul_add]; /-> ⊢ ∫ (w : ↑Sp), ev q ↑w * ev p ↑w + ev q ↑w * ev r ↑w ∂dω = 0 -/ rw [integral_add (sI (by fun_prop)) (sI (by fun_prop)),h,k,add_zero]
  have := dual (u:=fun w => ev q w) (Q:=0) (by fun_prop) fun p => by rw [P]; simp; /-> p : MP  ⊢ 0 ≤ ∫ (w : ↑Sp), ev p ↑w ^ 2 ∂dω -/ positivity
  --> this : ∫ (w : ↑Sp), ev q ↑w ^ 2 ∂dω ≤ 0
  filter_upwards [(integral_eq_zero_iff_of_nonneg (fun w : Sp => sq_nonneg (ev q w)) (sH fun w => ev q w^2).1).1 (le_antisymm this (by positivity))] with w h
  --> w : ↑Sp;  h : ev q ↑w ^ 2 = 0 w
  simpa using h
lemma lowo {u : Sp → ℝ} (h : Continuous u) (o : ∀ m, ∫ w, u w*Y m w ∂dω=0) {p : MP} {j : ℕ} (hj : j<2) (e : ∀ w : Sp, Lap p w=j*(j+1)*ev p w) : ∫ w, u w*ev p w ∂dω=0 := by
  let c (m) := ∫ w, ev p w*Y m w ∂dω
  let q := p+∑ m, (-c m)•yp m
  have E (x) : ev q x=ev p x-∑ m, c m*Y m x := by simp only [q,Fin.sum_univ_four,eva,evs]; /-> ⊢ ev p x + (-c 0 * ev (yp 0) x + -c 1 * ev (yp 1) x + -c 2 * ev (yp 2) x + -c 3 * ev (yp 3) x) = ev p x - (c 0 * Y 0 x + c 1 * Y 1 x + c 2 * Y 2 x + c 3 * Y 3 x) -/ ring
  have z := lowz (q:=q) hj (fun w => by
    --> w : ↑Sp  ⊢ Lap q ↑w = ↑j * (↑j + 1) * ev q ↑w
    have k (m) : c m*Lap (yp m) w=c m*(j*(j+1)*Y m w) := by
      by_cases n : j=an m
      --> n : j = an m
      · rw [LY,n]
      --> n : ¬j = an m
      · simp [show c m=0 from eorth n e (LY m)]
    have e := e w
    --> e : Lap p ↑w = ↑j * (↑j + 1) * ev p ↑w
    simp only [Lap,q,Fin.sum_univ_four,Fin.sum_univ_three,map_add,Derivation.map_smul,eva,evs] at k e ⊢
    --> k : ∀ (m : Fin 4), c m * -(ev ((dk 0) ((dk 0) (yp m))) ↑w + ev ((dk 1) ((dk 1) (yp m))) ↑w + ev ((dk 2) ((dk 2) (yp m))) ↑w) = c m * (↑j * (↑j + 1) * Y m ↑w)
    --> e : -(ev ((dk 0) ((dk 0) p)) ↑w + ev ((dk 1) ((dk 1) p)) ↑w + ev ((dk 2) ((dk 2) p)) ↑w) = ↑j * (↑j + 1) * ev p ↑w
    --> ⊢ (long)
    linear_combination e-k 0-k 1-k 2-k 3) fun m => by simp only [E]; /-> m : Fin 4  ⊢ ∫ (w : ↑Sp), (ev p ↑w - ∑ m, c m * Y m ↑w) * Y m ↑w ∂dω = 0 -/ exact (projO (u:=fun w => ev p w) (by fun_prop) m).2
  --> z : ∀ᵐ (w : ↑Sp) ∂dω, ev q ↑w = 0
  rw [integral_congr_ae (g:=fun w : Sp => ∑ m, c m*(u w*Y m w)) (z.mono fun w z => by
    --> w : ↑Sp;  z : ev q ↑w = 0  ⊢ u w * ev p ↑w = (fun w => ∑ m, c m * (u w * Y m ↑w)) w
    simp only [E,Fin.sum_univ_four] at z ⊢; linear_combination u w*z),isum fun m => sI (by fun_prop)]
  --> ⊢ ∑ i, ∫ (x : ↑Sp), c i * (u x * Y i ↑x) ∂dω = 0
  simp [integral_const_mul,o]
lemma gap0 {u} (h : Sm u) (o : ∀ m, ∫ w, u w*Y m w ∂dω=0) : ∫ w, u w^2 ∂dω≤(∫ w, ∑ k, Dk k u w^2 ∂dω)/6 := by
  have c := h.continuous
  --> c : Continuous u
  have c' := h.ck
  --> c' : ∀ (k : Fin 3), Continuous (Dk k u)
  refine dual (by fun_prop) fun P => ?_
  --> P : MP
  --> ⊢ 2 * ∫ (w : ↑Sp), u ↑w * ev P ↑w ∂dω - ∫ (w : ↑Sp), ev P ↑w ^ 2 ∂dω ≤ (∫ (w : ↑Sp), ∑ k, Dk k u ↑w ^ 2 ∂dω) / 6
  obtain ⟨n,g,hg,E⟩ := evF P
  --> n : ℕ;  g : Fin n → ↑Sp → ℝ;  hg : ∀ (j : Fin n), g j ∈ Eg ↑j;  E : (fun w => ev P ↑w) = ∑ j, g j
  choose p hp using hg
  --> p : Fin n → MP
  --> hp : ∀ (j : Fin n) (w : ↑Sp), ev (p j) ↑w = g j w ∧ Lap (p j) ↑w = ↑↑j * (↑↑j + 1) * g j w
  have E (w : Sp) : ev P w=∑ j, ev (p j) w := by simpa [(hp _ w).1] using congrFun E w
  let l (j : Fin n) : ℝ := j.1*(j.1+1)
  have e (j) (w : Sp) : Lap (p j) w=l j*ev (p j) w := by rw [(hp j w).1,(hp j w).2]
  let a (j) := ∫ w, u w*ev (p j) w ∂dω
  obtain ⟨b,b0,O⟩ : ∃ b : Fin n → ℝ, (∀ j, 0≤b j) ∧ ∀ i j, ∫ w, ev (p i) w*ev (p j) w ∂dω=if i=j then b i else 0 := by
    refine ⟨fun j => ∫ w, ev (p j) w*ev (p j) w ∂dω,fun j => integral_nonneg fun _ => mul_self_nonneg _,fun i j => ?_⟩
    --> i j : Fin n  ⊢ … = if i = j then (fun j => ∫ (w : ↑Sp), ev (p j) ↑w * ev (p j) ↑w ∂dω) i else 0
    split_ifs with k
    --> k : i = j
    --> ⊢ ∫ (w : ↑Sp), ev (p i) ↑w * ev (p j) ↑w ∂dω = (fun j => ∫ (w : ↑Sp), ev (p j) ↑w * ev (p j) ↑w ∂dω) i
    · rw [k]
    --> k : ¬i = j  ⊢ ∫ (w : ↑Sp), ev (p i) ↑w * ev (p j) ↑w ∂dω = 0
    · exact eorth (Fin.val_ne_of_ne k) (e i) (e j)
  have A : ∫ w, u w*ev P w ∂dω=∑ j, a j := (HI.sum fun j => sH fun w => u w*ev (p j) w).eq fun w => by rw [E,Finset.mul_sum]
  rw [A,(HI.sum fun i => HI.sum fun j => sH fun w => ev (p i) w*ev (p j) w).eq (g:=fun w : Sp => ev P w^2) fun w => by rw [E,sq,Finset.sum_mul_sum]]
  --> ⊢ 2 * ∑ j, a j - ∑ i, ∑ i_1, ∫ (w : ↑Sp), ev (p i) ↑w * ev (p i_1) ↑w ∂dω ≤ …
  let t (j : Fin n) := if j.1<2 then 0 else 6/l j
  have := (((HI.sum fun j => (eigI h (e j)).cm (t j)).cm 2).sub (HI.sum fun i => (HI.sum fun j => (eigI (evd (p i)).1 (e j)).cm (t j)).cm (t i))).le (sH fun w => ∑ k, Dk k u w^2) (.of_forall fun w => by
    --> w : ↑Sp
    --> ⊢ 2 * ∑ i, t i * ∑ k, Dk k u ↑w * ev ((dk k) (p i)) ↑w - ∑ i, t i * ∑ i_1, t i_1 * ∑ k, Dk k (ev (p i)) ↑w * ev ((dk k) (p i_1)) ↑w ≤ ∑ k, Dk k u ↑w ^ 2
    have s (z : Fin 3 → ℝ) : ∑ j, t j*∑ k, z k*ev (dk k (p j)) w=∑ k, (∑ j, t j*ev (dk k (p j)) w)*z k := by
      simp only [Finset.mul_sum,Finset.sum_mul]; rw [Finset.sum_comm]; sc i; sc j; /-> i : Fin 3;  x✝¹ : i ∈ Finset.univ;  j : Fin n;  x✝ : j ∈ Finset.univ  ⊢ t j * (z i * ev ((dk i) (p j)) ↑w) = t j * ev ((dk i) (p j)) ↑w * z i -/ ring
    simp only [(evd _).2,s]
    --> ⊢ 2 * ∑ k, (∑ j, t j * ev ((dk k) (p j)) ↑w) * Dk k u ↑w - ∑ k, (∑ j, t j * ev ((dk k) (p j)) ↑w) * ∑ j, t j * ev ((dk k) (p j)) ↑w ≤ ∑ k, Dk k u ↑w ^ 2
    rw [Finset.mul_sum,←Finset.sum_sub_distrib]
    --> ⊢ ∑ x, (2 * ((∑ j, t j * ev ((dk x) (p j)) ↑w) * Dk x u ↑w) - (∑ j, t j * ev ((dk x) (p j)) ↑w) * ∑ j, t j * ev ((dk x) (p j)) ↑w) ≤ ∑ k, Dk k u ↑w ^ 2
    exact Finset.sum_le_sum fun k _ => by linarith [sq_nonneg (Dk k u w-∑ j, t j*ev (dk k (p j)) w)])
  --> this : 2 * ∑ i, t i * (l i * ∫ (w : ↑Sp), u ↑w * ev (p i) ↑w ∂dω) - ∑ i, t i * ∑ i_1, t i_1 * (l i_1 * ∫ (w : ↑Sp), ev (p i) ↑w * ev (p i_1) ↑w ∂dω) ≤ ∫ (w : ↑Sp), ∑ k, Dk k u ↑w ^ 2 ∂dω
  simp only [O,mul_ite,mul_zero,Finset.sum_ite_eq,Finset.mem_univ,if_true] at this ⊢
  --> this : … - ∑ x, t x * (t x * (l x * b x)) ≤ ∫ (w : ↑Sp), ∑ k, Dk k u ↑w ^ 2 ∂dω
  --> ⊢ 2 * ∑ j, a j - ∑ x, b x ≤ (∫ (w : ↑Sp), ∑ k, Dk k u ↑w ^ 2 ∂dω) / 6
  rw [le_div_iff₀' (by norm_num)]; refine le_trans ?_ this
  --> ⊢ 6 * (2 * ∑ j, a j - ∑ x, b x) ≤ 2 * ∑ i, t i * (l i * ∫ (w : ↑Sp), u ↑w * ev (p i) ↑w ∂dω) - ∑ x, t x * (t x * (l x * b x))
  simp only [Finset.mul_sum,←Finset.sum_sub_distrib]
  --> ⊢ ∑ i, 6 * (2 * a i - b i) ≤ ∑ x, (2 * (t x * (l x * ∫ (w : ↑Sp), u ↑w * ev (p x) ↑w ∂dω)) - t x * (t x * (l x * b x)))
  refine Finset.sum_le_sum fun j _ => ?_
  --> j : Fin n;  x✝ : j ∈ Finset.univ
  --> ⊢ 6 * (2 * a j - b j) ≤ 2 * (t j * (l j * ∫ (w : ↑Sp), u ↑w * ev (p j) ↑w ∂dω)) - t j * (t j * (l j * b j))
  change _≤2*(t j*(l j*a j))-_
  --> ⊢ 6 * (2 * a j - b j) ≤ 2 * (t j * (l j * a j)) - t j * (t j * (l j * b j))
  by_cases k : j.1<2
  --> k : ↑j < 2
  · have : a j=0 := lowo (by fun_prop) o k (e j)
    simp [t,show j.1≤1 by omega,this,b0 j]
  --> k : ¬↑j < 2
  have k' : (2:ℝ)≤j.1 := by norm_cast; /-> ⊢ 2 ≤ ↑j -/ omega
  have L : 6≤l j := by simp only [l]; /-> ⊢ 6 ≤ ↑↑j * (↑↑j + 1) -/ nlinarith
  have T : t j*l j=6 := by simp only [t,if_neg k]; /-> ⊢ 6 / l j * l j = 6 -/ field_simp
  have T1 : t j≤1 := by nlinarith
  simp only [←mul_assoc (t j) (l j),T]; /-> ⊢ 6 * (2 * a j - b j) ≤ 2 * (6 * a j) - t j * (6 * b j) -/ nlinarith [b0 j]
lemma gap {u} (h : Sm u) : (∑ m, an m*(an m+1)*(∫ w, u w*Y m w ∂dω)^2)+6*((∫ w, u w^2 ∂dω)-∑ m, (∫ w, u w*Y m w ∂dω)^2)≤∫ w, ∑ k, Dk k u w^2 ∂dω := by
  have cu : Continuous fun w : Sp => u w := h.continuous.comp continuous_subtype_val
  have c' := h.ck
  --> c' : ∀ (k : Fin 3), Continuous (Dk k u)
  let c (m) := ∫ w, u w*Y m w ∂dω
  let q := ∑ m, c m•yp m
  have E (x) : ev q x=∑ m, c m*Y m x := by simp only [q,Fin.sum_univ_four,eva,evs]
  have g := gap0 (h.sub (evd q).1) fun m => by simp only [E]; /-> m : Fin 4  ⊢ ∫ (w : ↑Sp), (u ↑w - ∑ m, c m * Y m ↑w) * Y m ↑w ∂dω = 0 -/ exact (projO cu m).2
  --> g : ∫ (w : ↑Sp), (u ↑w - ev q ↑w) ^ 2 ∂dω ≤ (∫ (w : ↑Sp), ∑ k, Dk k (fun x => u x - ev q x) ↑w ^ 2 ∂dω) / 6
  have D (k x) : Dk k (fun x => u x-ev q x) x=Dk k u x-ev (dk k q) x := by
    rw [←(evd q).2]; /-> ⊢ Dk k (fun x => u x - ev q x) x = Dk k u x - Dk k (ev q) x -/ simp [Dk,((h.d x).fun_sub ((evd q).1.d x)).fderiv]
  rw [(((sH fun w => ∑ k, Dk k u w^2).sub (HI.sum fun m => (eigI h (LY m)).cm (2*c m))).add (HI.sum fun m => HI.sum fun n => (eigI (evd (yp m)).1 (LY n)).cm (c m*c n))).eq (g:=fun w : Sp => ∑ k, Dk k (fun x => u x-ev q x) w^2) fun w => by
    --> w : ↑Sp
    --> ⊢ ∑ k, Dk k (fun x => u x - ev q x) ↑w ^ 2 = ∑ k, Dk k u ↑w ^ 2 - ∑ i, 2 * c i * ∑ k, Dk k u ↑w * ev ((dk k) (yp i)) ↑w + ∑ i, ∑ i_1, c i * c i_1 * ∑ k, Dk k (ev (yp i)) ↑w * ev ((dk k) (yp i_1)) ↑w
    simp only [D,(evd _).2]
    --> ⊢ ∑ x, (Dk x u ↑w - ev ((dk x) q) ↑w) ^ 2 = … + ∑ x, ∑ x_1, c x * c x_1 * ∑ x_2, ev ((dk x_2) (yp x)) ↑w * ev ((dk x_2) (yp x_1)) ↑w
    simp only [q,Fin.sum_univ_four,Fin.sum_univ_three,map_add,Derivation.map_smul,eva,evs]; ring] at g
  --> g : … ≤ (∫ (w : ↑Sp), ∑ k, Dk k u ↑w ^ 2 ∂dω - ∑ i, 2 * c i * (↑(an i) * (↑(an i) + 1) * ∫ (w : ↑Sp), u ↑w * ev (yp i) ↑w ∂dω) + ∑ i, ∑ i_1, c i * c i_1 * (↑(an i_1) * (↑(an i_1) + 1) * ∫ (w : ↑Sp), ev (yp i) ↑w * ev (yp i_1) ↑w ∂dω)) / 6
  simp only [E,c,pyth cu,(YY _ _).2,mul_ite,mul_zero,Finset.sum_ite_eq,Finset.mem_univ,if_true] at g
  --> g : ∫ (w : ↑Sp), u ↑w ^ 2 ∂dω - ∑ m, (∫ (v : ↑Sp), u ↑v * Y m ↑v ∂dω) ^ 2 ≤ (∫ (w : ↑Sp), ∑ k, Dk k u ↑w ^ 2 ∂dω - ∑ x, (2 * ∫ (w : ↑Sp), u ↑w * Y x ↑w ∂dω) * (↑(an x) * (↑(an x) + 1) * ∫ (w : ↑Sp), u ↑w * ev (yp x) ↑w ∂dω) + ∑ x, ((∫ (w : ↑Sp), u ↑w * Y x ↑w ∂dω) * ∫ (w : ↑Sp), u ↑w * Y x ↑w ∂dω) * (↑(an x) * (↑(an x) + 1) * 1)) / 6
  simp only [Fin.sum_univ_four,Y] at g ⊢; linarith
lemma arch (x : Space) (hx : ‖x‖=1) {f : ℝ → ℝ} (h : Continuous f) : ∫ w, f (inner ℝ x w.1) ∂dω=2*π*∫ t in (-1:ℝ)..1, f t := by
  have R := Submodule.reflection_sub (v:=ee 0) (w:=x) (by simp [ee,hx])
  --> R : (ℝ ∙ (ee 0 - x))ᗮ.reflection (ee 0) = x
  generalize (ℝ ∙ (ee 0-x))ᗮ.reflection=e at R
  --> e : Space ≃ₗᵢ[ℝ] Space;  R : e (ee 0) = x
  rw [←sinv e (f:=fun y => f (inner ℝ x y)) (by fun_prop),←R]
  --> ⊢ ∫ (w : ↑Sp), f (inner ℝ (e (ee 0)) (e ↑w)) ∂dω = 2 * π * ∫ (t : ℝ) in -1..1, f t
  simp only [e.inner_map_map,ee,EuclideanSpace.inner_single_left,map_one,one_mul]
  --> ⊢ ∫ (w : ↑Sp), f ((↑w).ofLp 0) ∂dω = 2 * π * ∫ (t : ℝ) in -1..1, f t
  have M (n : ℕ) : Mo n 0 0*(n+1)=2*π*(1-(-1)^(n+1)) := by
    induction n using Nat.twoStepInduction with
    --> ⊢ Mo 0 0 0 * (↑0 + 1) = 2 * π * (1 - (-1) ^ (0 + 1))
    | zero => simp [Mo0]; /-> ⊢ 4 * π = 2 * π * (1 + 1) -/ ring
    --> ⊢ Mo 1 0 0 * (↑1 + 1) = 2 * π * (1 - (-1) ^ (1 + 1))
    | one => have := mrec 1 0 0; norm_num [c2] at this; /-> this : Mo 1 0 0 = 0 -/ simp [this]
    | more n a _ =>
      --> a : Mo n 0 0 * (↑n + 1) = 2 * π * (1 - (-1) ^ (n + 1))
      --> a✝ : Mo (n + 1) 0 0 * (↑(n + 1) + 1) = 2 * π * (1 - (-1) ^ (n + 1 + 1))
      --> ⊢ Mo (n + 2) 0 0 * (↑(n + 2) + 1) = 2 * π * (1 - (-1) ^ (n + 2 + 1))
      have := mrec (n+2) 0 0
      --> this : (↑(n + 2) + ↑0 + ↑0) * (↑(n + 2) + ↑0 + ↑0 + 1) * Mo (n + 2) 0 0 - (c2 (n + 2) * Mo (n + 2 - 1 - 1) 0 0 + c2 0 * Mo (n + 2) (0 - 1 - 1) 0 + c2 0 * Mo (n + 2) 0 (0 - 1 - 1)) = 0
      simp [c2] at this
      --> this : (↑n + 2) * (↑n + 2 + 1) * Mo (n + 2) 0 0 - (↑n + 2) * (↑n + 1) * Mo n 0 0 = 0
      apply mul_left_cancel₀ (a:=(n+2:ℝ)) (by positivity)
      --> ⊢ (↑n + 2) * (Mo (n + 2) 0 0 * (↑(n + 2) + 1)) = (↑n + 2) * (2 * π * (1 - (-1) ^ (n + 2 + 1)))
      push_cast; /-> ⊢ (↑n + 2) * (Mo (n + 2) 0 0 * (↑n + 2 + 1)) = (↑n + 2) * (2 * π * (1 - (-1) ^ (n + 2 + 1))) -/ linear_combination this+(n+2)*a
  have P (p : Polynomial ℝ) : ∫ w, p.eval (w.1 0) ∂dω=2*π*∫ t in (-1:ℝ)..1, p.eval t := by
    induction p using Polynomial.induction_on' with
    --> q : Polynomial ℝ
    --> a : ∫ (w : ↑Sp), Polynomial.eval ((↑w).ofLp 0) p ∂dω = 2 * π * ∫ (t : ℝ) in -1..1, Polynomial.eval t p
    --> b : ∫ (w : ↑Sp), Polynomial.eval ((↑w).ofLp 0) q ∂dω = 2 * π * ∫ (t : ℝ) in -1..1, Polynomial.eval t q
    --> ⊢ ∫ (w : ↑Sp), Polynomial.eval ((↑w).ofLp 0) (p + q) ∂dω = 2 * π * ∫ (t : ℝ) in -1..1, Polynomial.eval t (p + q)
    | add p q a b => simp only [Polynomial.eval_add]; rw [integral_add (sI (by fun_prop)) (sI (by fun_prop)),intervalIntegral.integral_add (p.continuous.intervalIntegrable _ _) (q.continuous.intervalIntegrable _ _),a,b]; /-> ⊢ (2 * π * ∫ (t : ℝ) in -1..1, Polynomial.eval t p) + 2 * π * ∫ (t : ℝ) in -1..1, Polynomial.eval t q = 2 * π * ((∫ (x : ℝ) in -1..1, Polynomial.eval x p) + ∫ (x : ℝ) in -1..1, Polynomial.eval x q) -/ ring
    | monomial n a =>
      --> n : ℕ;  a : ℝ
      --> ⊢ ∫ (w : ↑Sp), Polynomial.eval ((↑w).ofLp 0) ((Polynomial.monomial n) a) ∂dω = 2 * π * ∫ (t : ℝ) in -1..1, Polynomial.eval t ((Polynomial.monomial n) a)
      have := (eq_div_iff (by positivity)).2 (M n)
      --> this : Mo n 0 0 = 2 * π * (1 - (-1) ^ (n + 1)) / (↑n + 1)
      simp [Mo,mo] at this; simp [integral_const_mul,this]; /-> this : ∫ (w : ↑Sp), (↑w).ofLp 0 ^ n ∂dω = 2 * π * (1 - (-1) ^ (n + 1)) / (↑n + 1)  ⊢ a * (2 * π * (1 - (-1) ^ (n + 1)) / (↑n + 1)) = 2 * π * (a * ((1 - (-1) ^ (n + 1)) / (↑n + 1))) -/ ring
  refine eq_of_forall_dist_le fun e he => ?_
  --> R : e✝ (ee 0) = x;  e : ℝ;  he : e > 0
  --> ⊢ dist (∫ (w : ↑Sp), f ((↑w).ofLp 0) ∂dω) (2 * π * ∫ (t : ℝ) in -1..1, f t) ≤ e
  obtain ⟨p,hp⟩ := exists_polynomial_near_of_continuousOn (-1) 1 f h.continuousOn (e/(8*π)) (by positivity)
  --> p : Polynomial ℝ;  hp : ∀ x ∈ Icc (-1) 1, |Polynomial.eval x p - f x| < e / (8 * π)
  have a := norm_integral_le_of_norm_le_const (μ:=dω) (f:=fun w => p.eval (w.1 0)-f (w.1 0)) (.of_forall fun w => (hp _ (abs_le.1 (by simpa using PiLp.norm_apply_le w.1 0))).le)
  --> a : ‖∫ (x : ↑Sp), Polynomial.eval ((↑x).ofLp 0) p - f ((↑x).ofLp 0) ∂dω‖ ≤ e / (8 * π) * dω.real univ
  have b := intervalIntegral.norm_integral_le_of_norm_le_const (a:=-1) (b:=1) (f:=fun t => p.eval t-f t) fun t ht => (hp t (Ioc_subset_Icc_self (by simpa using ht))).le
  --> b : ‖∫ (x : ℝ) in -1..1, Polynomial.eval x p - f x‖ ≤ e / (8 * π) * |1 - -1|
  rw [integral_sub (sI (by fun_prop)) (sI (by fun_prop)),P,smass,norm_eq_abs,abs_le] at a
  --> a : -(e / (8 * π) * (4 * π)) ≤ (2 * π * ∫ (t : ℝ) in -1..1, Polynomial.eval t p) - ∫ (a : ↑Sp), f ((↑a).ofLp 0) ∂dω ∧ (2 * π * ∫ (t : ℝ) in -1..1, Polynomial.eval t p) - ∫ (a : ↑Sp), f ((↑a).ofLp 0) ∂dω ≤ e / (8 * π) * (4 * π)
  rw [intervalIntegral.integral_sub (p.continuous.intervalIntegrable _ _) (h.intervalIntegrable _ _),norm_eq_abs,abs_le] at b
  --> b : -(e / (8 * π) * |1 - -1|) ≤ (∫ (x : ℝ) in -1..1, Polynomial.eval x p) - ∫ (x : ℝ) in -1..1, f x ∧ (∫ (x : ℝ) in -1..1, Polynomial.eval x p) - ∫ (x : ℝ) in -1..1, f x ≤ e / (8 * π) * |1 - -1|
  have : e/(8*π)*(8*π)=e := by field_simp
  norm_num at b
  --> b : ∫ (x : ℝ) in -1..1, f x ≤ … + e / (8 * π) * 2 ∧ ∫ (x : ℝ) in -1..1, Polynomial.eval x p ≤ e / (8 * π) * 2 + ∫ (x : ℝ) in -1..1, f x
  rw [dist_eq,abs_le]; /-> ⊢ -e ≤ ∫ (w : ↑Sp), f ((↑w).ofLp 0) ∂dω - 2 * π * ∫ (t : ℝ) in -1..1, f t ∧ ∫ (w : ↑Sp), f ((↑w).ofLp 0) ∂dω - 2 * π * ∫ (t : ℝ) in -1..1, f t ≤ e -/ constructor <;> nlinarith [pi_pos,a.1,a.2,b.1,b.2]
lemma shell (x : Space) {s : ℝ} (hd : 0<‖x‖) (hs : 0< s) (ne : s≠‖x‖) (h H : ℝ → ℝ) (c : ContinuousOn h (Ioi 0)) (D : ∀ t, 0<t → HasDerivAt H (t*h t) t) :
    ∫ w, h ‖s•w.1-x‖ ∂dω=2*π*(H (‖x‖+s)-H |‖x‖-s|)/(‖x‖*s) := by
  generalize e : ‖x‖=d at *
  --> d : ℝ;  e : ‖x‖ = d;  hd : 0 < d;  ne : s ≠ d
  --> ⊢ ∫ (w : ↑Sp), h ‖s • ↑w - x‖ ∂dω = 2 * π * (H (d + s) - H |d - s|) / (d * s)
  have p : 0<(d-s)^2 := by have := sub_ne_zero.2 ne.symm; /-> this : d - s ≠ 0 -/ positivity
  let r (t : ℝ) := √(max ((d-s)^2) (d^2+s^2-2*d*s*t))
  have C : Continuous fun t => h (r t) := c.comp_continuous (by fun_prop) fun t => sqrt_pos.2 (lt_max_of_lt_left p)
  have a := arch (d⁻¹•x) (by simp [norm_smul,e,abs_of_pos hd,hd.ne']) C
  --> a : ∫ (w : ↑Sp), h (r (inner ℝ (d⁻¹ • x) ↑w)) ∂dω = 2 * π * ∫ (t : ℝ) in -1..1, h (r t)
  have k (w : Sp) : r (inner ℝ (d⁻¹•x) w.1)=‖s•w.1-x‖ := by
    have : d^2+s^2-2*d*s*inner ℝ (d⁻¹•x) w.1=‖x-s•w.1‖^2 := by rw [norm_sub_sq_real,nsm hs,e,real_inner_smul_left,real_inner_smul_right]; field_simp; /-> ⊢ d ^ 2 + s ^ 2 - s * 2 * inner ℝ x ↑w = d ^ 2 - s * 2 * inner ℝ x ↑w + s ^ 2 -/ ring
    simp only [r]; rw [this,max_eq_right,sqrt_sq (norm_nonneg _),norm_sub_rev]
    --> ⊢ (d - s) ^ 2 ≤ ‖x - s • ↑w‖ ^ 2
    rw [sq_le_sq]; /-> ⊢ |d - s| ≤ |‖x - s • ↑w‖| -/ simpa [e,nsm hs] using abs_norm_sub_norm_le x (s•w.1)
  simp only [k] at a
  --> a : ∫ (w : ↑Sp), h ‖s • ↑w - x‖ ∂dω = 2 * π * ∫ (t : ℝ) in -1..1, h (r t)
  rw [a,intervalIntegral.integral_eq_sub_of_hasDerivAt (f:=fun t => H (√(d^2+s^2-2*d*s*t))/(-(d*s))) _ (C.intervalIntegrable _ _)]
  --> ⊢ 2 * π * (H √(d ^ 2 + s ^ 2 - 2 * d * s * 1) / -(d * s) - H √(d ^ 2 + s ^ 2 - 2 * d * s * -1) / -(d * s)) = …
  · rw [show d^2+s^2-2*d*s*1=(d-s)^2 by ring,show d^2+s^2-2*d*s*(-1)=(d+s)^2 by ring,sqrt_sq_eq_abs,sqrt_sq (by positivity)]; field_simp; /-> ⊢ -H |d - s| - -H (d + s) = H (d + s) - H |d - s| -/ ring
  --> ⊢ ∀ x ∈ uIcc (-1) 1, HasDerivAt (fun t => H √(d ^ 2 + s ^ 2 - 2 * d * s * t) / -(d * s)) (h (r x)) x
  intro t ht
  --> t : ℝ;  ht : t ∈ uIcc (-1) 1
  --> ⊢ HasDerivAt (fun t => H √(d ^ 2 + s ^ 2 - 2 * d * s * t) / -(d * s)) (h (r t)) t
  have l : (d-s)^2≤d^2+s^2-2*d*s*t := by simp at ht; /-> ht : -1 ≤ t ∧ t ≤ 1 -/ nlinarith [mul_pos hd hs]
  have q := sqrt_pos.2 (p.trans_le l)
  --> q : 0 < √(d ^ 2 + s ^ 2 - 2 * d * s * t)
  refine (((D _ q).comp t ((((hasDerivAt_id' t).const_mul (2*d*s)).const_sub (d^2+s^2)).sqrt (p.trans_le l).ne')).div_const _).congr_deriv ?_
  --> ⊢ √(d ^ 2 + s ^ 2 - 2 * d * s * t) * h √(d ^ 2 + s ^ 2 - 2 * d * s * t) * (-(2 * d * s * 1) / (2 * √(d ^ 2 + s ^ 2 - 2 * d * s * t))) / -(d * s) = h (r t)
  simp only [r,max_eq_right l]; generalize √(d^2+s^2-2*d*s*t)=z at *; /-> z : ℝ;  q : 0 < z  ⊢ z * h z * (-(2 * d * s * 1) / (2 * z)) / -(d * s) = h z -/ field_simp
open Numerics
def cut (R : ℝ) (f : ℝ → ℝ) (x : Space) := if ‖x‖≤R then f ‖x‖ else 0
lemma bcut (R) {f} (h : Continuous f) : BC (cut R f) := by
  obtain ⟨C,hC⟩ := (isCompact_Icc (a:=0) (b:=R)).exists_bound_of_continuousOn h.continuousOn
  --> C : ℝ;  hC : ∀ x ∈ Icc 0 R, ‖f x‖ ≤ C
  refine ⟨.ite (measurableSet_le (by fun_prop) (by fun_prop)) (by fun_prop) (by fun_prop),⟨|C|,fun x => ?_⟩,csup R (by simp +contextual [cut])⟩
  --> x : Space  ⊢ |cut R f x| ≤ |C|
  unfold cut; split_ifs with k
  --> k : ‖x‖ ≤ R  ⊢ |f ‖x‖| ≤ |C|
  · exact (hC _ ⟨norm_nonneg _,k⟩).trans (le_abs_self _)
  --> k : ¬‖x‖ ≤ R  ⊢ |0| ≤ |C|
  · simp
def kk (n : ℕ) (r s : ℝ) := k1 n*s^(2*n)/r+k2 n*r*s^2
lemma shn (x : Space) {s : ℝ} (hd : 0<‖x‖) (hs : 0< s) (ne : s≠‖x‖) {n : ℕ} (hn : n≤2) :
    ∫ w, ‖s•w.1-x‖⁻¹*inner ℝ x (s•w.1)^n ∂dω=4*π*kk n (max ‖x‖ s) (min ‖x‖ s) := by
  let c := (‖x‖^2+s^2)/2
  have k (a b e : ℝ) (E : ∀ t : ℝ, (c-t^2/2)^n=a+3*b*t^2+5*e*t^4) := shell x hd hs ne (fun t => t⁻¹*(c-t^2/2)^n) (fun t => a*t+b*t^3+e*t^5)
    ((continuousOn_id.inv₀ fun t h => ne_of_gt h).mul (by fun_prop)) fun t ht => ((((hasDerivAt_id' t).const_mul a).add ((hasDerivAt_pow 3 t).const_mul b)).add ((hasDerivAt_pow 5 t).const_mul e)).congr_deriv (by rw [E]; norm_num; /-> a b e : ℝ;  E : ∀ (t : ℝ), (c - t ^ 2 / 2) ^ n = a + 3 * b * t ^ 2 + 5 * e * t ^ 4;  t : ℝ;  ht : 0 < t  ⊢ a + b * (3 * t ^ 2) + e * (5 * t ^ 4) = t * (t⁻¹ * (a + 3 * b * t ^ 2 + 5 * e * t ^ 4)) -/ field_simp)
  --> k : ∀ (a b e : ℝ), (∀ (t : ℝ), (c - t ^ 2 / 2) ^ n = a + 3 * b * t ^ 2 + 5 * e * t ^ 4) → ∫ (w : ↑Sp), ‖s • ↑w - x‖⁻¹ * (c - ‖s • ↑w - x‖ ^ 2 / 2) ^ n ∂dω = 2 * π * (a * (‖x‖ + s) + b * (‖x‖ + s) ^ 3 + e * (‖x‖ + s) ^ 5 - (a * |‖x‖ - s| + b * |‖x‖ - s| ^ 3 + e * |‖x‖ - s| ^ 5)) / (‖x‖ * s)
  have e (w : Sp) : inner ℝ x (s•w.1)=c-‖s•w.1-x‖^2/2 := by rw [norm_sub_rev,norm_sub_sq_real,nsm hs]; simp only [c]; /-> ⊢ inner ℝ x (s • ↑w) = (‖x‖ ^ 2 + s ^ 2) / 2 - (‖x‖ ^ 2 - 2 * inner ℝ x (s • ↑w) + s ^ 2) / 2 -/ ring
  simp only [e]
  --> ⊢ ∫ (w : ↑Sp), ‖s • ↑w - x‖⁻¹ * (c - ‖s • ↑w - x‖ ^ 2 / 2) ^ n ∂dω = 4 * π * kk n (max ‖x‖ s) (min ‖x‖ s)
  interval_cases n
  --> hn : 0 ≤ 2
  --> k : ∀ (a b e : ℝ), (∀ (t : ℝ), (c - t ^ 2 / 2) ^ 0 = a + 3 * b * t ^ 2 + 5 * e * t ^ 4) → ∫ (w : ↑Sp), ‖s • ↑w - x‖⁻¹ * (c - ‖s • ↑w - x‖ ^ 2 / 2) ^ 0 ∂dω = …
  --> ⊢ ∫ (w : ↑Sp), ‖s • ↑w - x‖⁻¹ * (c - ‖s • ↑w - x‖ ^ 2 / 2) ^ 0 ∂dω = 4 * π * kk 0 (max ‖x‖ s) (min ‖x‖ s)
  on_goal 1 => rw [k 1 0 0 fun t => by ring]
  on_goal 2 => rw [k c (-1/6) 0 fun t => by ring]
  on_goal 3 => rw [k (c^2) (-c/3) (1/20) fun t => by ring]
  --> ⊢ 2 * π * (1 * (‖x‖ + s) + 0 * (‖x‖ + s) ^ 3 + 0 * (‖x‖ + s) ^ 5 - (1 * |‖x‖ - s| + 0 * |‖x‖ - s| ^ 3 + 0 * |‖x‖ - s| ^ 5)) / (‖x‖ * s) = …
  all_goals
    rcases le_total ‖x‖ s with l|l
    · rw [abs_of_nonpos (by linarith),max_eq_right l,min_eq_left l]; norm_num [kk,k1,k2,c]; field_simp; ring
    · rw [abs_of_nonneg (by linarith),max_eq_left l,min_eq_right l]; norm_num [kk,k1,k2,c]; field_simp; ring
lemma newtn {R f} (hR : 0≤R) (h : Continuous f) {x : Space} (hd : 0<‖x‖) {n} (hn : n≤2) :
    pot (fun y => cut R f y*inner ℝ x y^n) x=4*π*∫ s in 0..R, s^2*f s*kk n (max ‖x‖ s) (min ‖x‖ s) := by
  rw [←intervalIntegral.integral_const_mul]
  --> ⊢ … = ∫ (x_1 : ℝ) in 0..R, 4 * π * (x_1 ^ 2 * f x_1 * kk n (max ‖x‖ x_1) (min ‖x‖ x_1))
  have I := sC.sh ((bcut R h).mulc (g:=fun y => inner ℝ x y^n) (by fun_prop)) x
  --> I : Integrable (fun x_1 => ‖x_1 - x‖⁻¹ * (cut R f x_1 * inner ℝ x x_1 ^ n)) volume
  refine polar I hR (fun y k => by simp [cut,k.not_ge]) ‖x‖ _ fun s a b c => ?_
  --> s : ℝ;  a : 0 < s;  b : s < R;  c : s ≠ ‖x‖
  --> ⊢ s ^ 2 * ∫ (w : ↑Sp), ‖s • ↑w - x‖⁻¹ * (cut R f (s • ↑w) * inner ℝ x (s • ↑w) ^ n) ∂dω = 4 * π * (s ^ 2 * f s * kk n (max ‖x‖ s) (min ‖x‖ s))
  simp only [cut,nsm a,if_pos b.le,mul_left_comm _ (f s),integral_const_mul,shn x hd a c hn]; /-> ⊢ f s * (s ^ 2 * (4 * π * kk n (max ‖x‖ s) (min ‖x‖ s))) = 4 * π * (s ^ 2 * f s * kk n (max ‖x‖ s) (min ‖x‖ s)) -/ ring
lemma isplit {f g h : ℝ → ℝ} {r R : ℝ} (a : 0≤r) (b : r≤R) (cg : Continuous g) (ch : Continuous h) (e : ∀ s, s≤r → f s=g s) (k : ∀ s, r≤ s → f s=h s) : ∫ s in 0..R, f s=(∫ s in 0..r, g s)+∫ s in r..R, h s := by
  have e' : EqOn f g (uIcc 0 r) := fun s m => e s (uIcc_of_le a ▸ m).2
  have k' : EqOn f h (uIcc r R) := fun s m => k s (uIcc_of_le b ▸ m).1
  rw [←intervalIntegral.integral_congr e',←intervalIntegral.integral_congr k',intervalIntegral.integral_add_adjacent_intervals (cg.continuousOn.congr e').intervalIntegrable (ch.continuousOn.congr k').intervalIntegrable]
lemma newtin {R f} (h : Continuous f) {x : Space} (hd : 0<‖x‖) (l : ‖x‖≤R) {n} (hn : n≤2) :
    pot (fun y => cut R f y*inner ℝ x y^n) x=4*π*((∫ s in 0..‖x‖, k1 n/‖x‖*(f s*s^(2*n+2))+k2 n*‖x‖*(f s*s^4))+∫ s in ‖x‖..R, k1 n*‖x‖^(2*n)*(f s*s^1)+k2 n*‖x‖^2*(f s*s^3)) := by
  rw [newtn (hd.le.trans l) h hd hn]; congr 1
  --> ⊢ ∫ (s : ℝ) in 0..R, s ^ 2 * f s * kk n (max ‖x‖ s) (min ‖x‖ s) = … + …
  refine isplit hd.le l (by fun_prop) (by fun_prop) (fun s k => ?_) fun s k => ?_
  --> s : ℝ;  k : s ≤ ‖x‖
  --> ⊢ s ^ 2 * f s * kk n (max ‖x‖ s) (min ‖x‖ s) = k1 n / ‖x‖ * (f s * s ^ (2 * n + 2)) + k2 n * ‖x‖ * (f s * s ^ 4)
  · rw [max_eq_left k,min_eq_right k,kk]; /-> ⊢ s ^ 2 * f s * (k1 n * s ^ (2 * n) / ‖x‖ + k2 n * ‖x‖ * s ^ 2) = … -/ ring
  --> s : ℝ;  k : ‖x‖ ≤ s
  --> ⊢ s ^ 2 * f s * kk n (max ‖x‖ s) (min ‖x‖ s) = k1 n * ‖x‖ ^ (2 * n) * (f s * s ^ 1) + k2 n * ‖x‖ ^ 2 * (f s * s ^ 3)
  · have := hd.trans_le k
    --> this : 0 < s
    rw [max_eq_right k,min_eq_left k,kk]; /-> ⊢ s ^ 2 * f s * (k1 n * ‖x‖ ^ (2 * n) / s + k2 n * s * ‖x‖ ^ 2) = … -/ field_simp
lemma icut {R f} (hR : 0≤R) (h : Continuous f) : ∫ x, cut R f x=4*π*∫ s in 0..R, s^2*f s := by
  rw [←intervalIntegral.integral_const_mul]
  --> ⊢ ∫ (x : Space), cut R f x = ∫ (x : ℝ) in 0..R, 4 * π * (x ^ 2 * f x)
  exact polar (bcut R h).int hR (fun y k => if_neg k.not_ge) 0 _ fun s a b _ => by simp [cut,nsm a,b.le]; /-> s : ℝ;  a : 0 < s;  b : s < R;  x✝ : s ≠ 0  ⊢ s ^ 2 * (4 * π * f s) = 4 * π * (s ^ 2 * f s) -/ ring
structure Nw (f : Space → ℝ) (R Q : ℝ) : Prop where (b : BC f) (z : ∀ x, R<‖x‖ → f x=0) (p : ∀ x, R≤‖x‖ → pot f x=Q*‖x‖⁻¹) (r : 0<R)
lemma nw {R f} (hR : 0<R) (h : Continuous f) : Nw (cut R f) R (∫ x, cut R f x) := by
  refine ⟨bcut R h,fun y k => if_neg k.not_ge,fun x l => ?_,hR⟩
  --> x : Space;  l : R ≤ ‖x‖  ⊢ pot (cut R f) x = (∫ (x : Space), cut R f x) * ‖x‖⁻¹
  have := newtn hR.le h (hR.trans_le l) (n:=0) (by simp)
  --> this : pot (fun y => cut R f y * inner ℝ x y ^ 0) x = 4 * π * ∫ (s : ℝ) in 0..R, s ^ 2 * f s * kk 0 (max ‖x‖ s) (min ‖x‖ s)
  simp only [pow_zero,mul_one] at this
  --> this : pot (fun y => cut R f y) x = 4 * π * ∫ (s : ℝ) in 0..R, s ^ 2 * f s * kk 0 (max ‖x‖ s) (min ‖x‖ s)
  rw [this,icut hR.le h,mul_assoc (4*π),←intervalIntegral.integral_mul_const]; congr 1
  --> ⊢ ∫ (s : ℝ) in 0..R, s ^ 2 * f s * kk 0 (max ‖x‖ s) (min ‖x‖ s) = ∫ (x_1 : ℝ) in 0..R, x_1 ^ 2 * f x_1 * ‖x‖⁻¹
  exact intervalIntegral.integral_congr fun s m => by simp [kk,k1,k2,(uIcc_of_le hR.le ▸ m).2.trans l]
lemma Dsep {f g a b P Q} (h : Nw f a P) (k : Nw g b Q) {X Z : Space} (l : a+b≤‖X-Z‖) : DC (fun x => f (x-X)) (fun x => g (x-Z))=P*Q*‖X-Z‖⁻¹ := by
  rw [←(Dpot (h.b.sh X) (k.b.sh Z)).eq (g:=fun x => Q*(‖x-Z‖⁻¹*f (x-X))),integral_const_mul]
  --> ⊢ Q * ∫ (a : Space), ‖a - Z‖⁻¹ * f (a - X) = P * Q * ‖X - Z‖⁻¹
  · change Q*pot (fun x => f (x-X)) Z=_
    --> ⊢ Q * pot (fun x => f (x - X)) Z = P * Q * ‖X - Z‖⁻¹
    rw [potsh,h.p _ (by rw [norm_sub_rev]; linarith [k.r]),norm_sub_rev]; /-> ⊢ Q * (P * ‖X - Z‖⁻¹) = P * Q * ‖X - Z‖⁻¹ -/ ring
  --> ⊢ ∀ (x : Space), Q * (‖x - Z‖⁻¹ * f (x - X)) = pot (fun z => g (z - Z)) x * f (x - X)
  intro x
  --> x : Space
  by_cases e : a<‖x-X‖
  --> e : a < ‖x - X‖
  · simp [h.z _ e]
  --> e : ¬a < ‖x - X‖
  rw [potsh,k.p _ (by linarith [norm_sub_le_norm_sub_add_norm_sub X x Z,norm_sub_rev x X])]; /-> ⊢ Q * (‖x - Z‖⁻¹ * f (x - X)) = Q * ‖x - Z‖⁻¹ * f (x - X) -/ ring
def Bl (a : ℝ) := cut a fun _ => 3/(4*π*a^3)
lemma bB (a) : BC (Bl a) := bcut a continuous_const
section
variable {a b : ℝ}
lemma B0 (h : 0<a) (x) : 0≤Bl a x := by unfold Bl cut; /-> ⊢ 0 ≤ if ‖x‖ ≤ a then (fun x => 3 / (4 * π * a ^ 3)) ‖x‖ else 0 -/ positivity
lemma B1 (h : 0<a) : HI volume (Bl a) 1 := ⟨(bB a).int,by rw [Bl,icut h.le continuous_const]; norm_num; /-> ⊢ 4 * π * (a ^ 3 / 3 * (3 / (4 * π * a ^ 3))) = 1 -/ field_simp⟩
lemma nB (h : 0<a) : Nw (Bl a) a 1 := (B1 h).2 ▸ nw h continuous_const
def ph (a t : ℝ) := if t≤a then (3*a^2-t^2)/(2*a^3) else t⁻¹
lemma pot0 {R f} (hR : 0≤R) (h : Continuous f) : pot (cut R f) 0=4*π*∫ s in 0..R, s*f s := by
  rw [←intervalIntegral.integral_const_mul]
  --> ⊢ pot (cut R f) 0 = ∫ (x : ℝ) in 0..R, 4 * π * (x * f x)
  have I := sC.sh (bcut R h) 0
  --> I : Integrable (fun x => ‖x - 0‖⁻¹ * cut R f x) volume
  exact polar I hR (fun y k => by simp [cut,k.not_ge]) 0 _ fun s a b _ => by simp [cut,nsm a,b.le]; /-> s : ℝ;  a : 0 < s;  b : s < R;  x✝ : s ≠ 0  ⊢ s ^ 2 * (4 * π * (s⁻¹ * f s)) = 4 * π * (s * f s) -/ field_simp
lemma pB (h : 0<a) (x) : pot (Bl a) x=ph a ‖x‖ := by
  unfold ph; split_ifs with l
  --> l : ‖x‖ ≤ a  ⊢ pot (Bl a) x = (3 * a ^ 2 - ‖x‖ ^ 2) / (2 * a ^ 3)
  · by_cases z : x=0
    --> z : x = 0
    · rw [z,Bl,pot0 h.le continuous_const]; norm_num; /-> ⊢ 4 * π * (a ^ 2 / 2 * (3 / (4 * π * a ^ 3))) = 3 * a ^ 2 / (2 * a ^ 3) -/ field_simp
    --> z : ¬x = 0
    have p := norm_pos_iff.2 z
    --> p : 0 < ‖x‖
    have := newtin (f:=fun _ => 3/(4*π*a^3)) continuous_const p l (n:=0) (by simp)
    --> this : pot (fun y => cut a (fun x => 3 / (4 * π * a ^ 3)) y * inner ℝ x y ^ 0) x = 4 * π * ((∫ (s : ℝ) in 0..‖x‖, k1 0 / ‖x‖ * (3 / (4 * π * a ^ 3) * s ^ (2 * 0 + 2)) + k2 0 * ‖x‖ * (3 / (4 * π * a ^ 3) * s ^ 4)) + ∫ (s : ℝ) in ‖x‖..a, k1 0 * ‖x‖ ^ (2 * 0) * (3 / (4 * π * a ^ 3) * s ^ 1) + k2 0 * ‖x‖ ^ 2 * (3 / (4 * π * a ^ 3) * s ^ 3))
    norm_num [k1,k2] at this
    --> this : pot (fun y => …) x = 4 * π * (‖x‖⁻¹ * (‖x‖ ^ 3 / (4 * π * a ^ 3)) + ∫ (s : ℝ) in ‖x‖..a, 3 / (4 * π * a ^ 3) * s)
    rw [Bl,this,intervalIntegral.integral_const_mul,integral_id]; field_simp; /-> ⊢ ‖x‖ ^ 2 * 2 + 3 * (a ^ 2 - ‖x‖ ^ 2) = a ^ 2 * 3 - ‖x‖ ^ 2 -/ ring
  --> l : ¬‖x‖ ≤ a  ⊢ pot (Bl a) x = ‖x‖⁻¹
  · rw [(nB h).p _ (by linarith),one_mul]
lemma phle {t} (h : 0<a) (k : 0<t) : ph a t≤t⁻¹ := by
  unfold ph; split_ifs
  --> h✝ : t ≤ a  ⊢ (3 * a ^ 2 - t ^ 2) / (2 * a ^ 3) ≤ t⁻¹
  · field_simp; /-> ⊢ t * (3 * a ^ 2 - t ^ 2) ≤ a ^ 3 * 2 -/ nlinarith [show 0≤(a-t)^2*(2*a+t) by positivity]
  --> h✝ : ¬t ≤ a  ⊢ t⁻¹ ≤ t⁻¹
  · rfl
lemma phlip {s t} (h : 0<a) (hs : 0≤ s) (ht : 0≤t) : |ph a s-ph a t|≤|s-t|/a^2 := by
  wlog l : s≤t
  --> this : ∀ {a s t : ℝ}, 0 < a → 0 ≤ s → 0 ≤ t → s ≤ t → |ph a s - ph a t| ≤ |s - t| / a ^ 2;  l : ¬s ≤ t
  · rw [abs_sub_comm,abs_sub_comm s]; /-> ⊢ |ph a t - ph a s| ≤ |t - s| / a ^ 2 -/ exact this h ht hs (by linarith)
  --> l : s ≤ t
  have A (s t : ℝ) (p : 0≤ s) (l : s≤t) (q : t≤a) : |(3*a^2-s^2)/(2*a^3)-(3*a^2-t^2)/(2*a^3)|≤(t-s)/a^2 := by
    rw [abs_of_nonneg (sub_nonneg.2 (by gcongr))]; field_simp; /-> ⊢ 3 * a ^ 2 - s ^ 2 - (3 * a ^ 2 - t ^ 2) ≤ a * 2 * (t - s) -/ nlinarith
  have B (s t : ℝ) (p : a≤ s) (l : s≤t) : |s⁻¹-t⁻¹|≤(t-s)/a^2 := by
    have u := h.trans_le p
    --> u : 0 < s
    have v := u.trans_le l
    --> v : 0 < t
    have := sub_nonneg.2 l
    --> this : 0 ≤ t - s
    rw [inv_sub_inv u.ne' v.ne',abs_of_nonneg (by positivity),sq]; gcongr; /-> ⊢ a ≤ t -/ linarith
  rw [abs_sub_comm s,abs_of_nonneg (sub_nonneg.2 l)]; unfold ph; split_ifs with p q q
  --> p : s ≤ a;  q : t ≤ a
  --> ⊢ |(3 * a ^ 2 - s ^ 2) / (2 * a ^ 3) - (3 * a ^ 2 - t ^ 2) / (2 * a ^ 3)| ≤ (t - s) / a ^ 2
  · exact A _ _ hs l q
  --> p : s ≤ a;  q : ¬t ≤ a  ⊢ |(3 * a ^ 2 - s ^ 2) / (2 * a ^ 3) - t⁻¹| ≤ (t - s) / a ^ 2
  · have u := A s a hs p le_rfl
    --> u : |(3 * a ^ 2 - s ^ 2) / (2 * a ^ 3) - (3 * a ^ 2 - a ^ 2) / (2 * a ^ 3)| ≤ (a - s) / a ^ 2
    rw [show (3*a^2-a^2)/(2*a^3)=a⁻¹ by field_simp; ring] at u
    --> u : |(3 * a ^ 2 - s ^ 2) / (2 * a ^ 3) - a⁻¹| ≤ (a - s) / a ^ 2
    exact (abs_sub_le _ _ _).trans ((add_le_add u (B a t le_rfl (by linarith))).trans_eq (by ring))
  --> p : ¬s ≤ a;  q : t ≤ a  ⊢ |s⁻¹ - (3 * a ^ 2 - t ^ 2) / (2 * a ^ 3)| ≤ (t - s) / a ^ 2
  · linarith
  --> p : ¬s ≤ a;  q : ¬t ≤ a  ⊢ |s⁻¹ - t⁻¹| ≤ (t - s) / a ^ 2
  · exact B _ _ (by linarith) l
def Wb (a b : ℝ) (X Z : Space) := DC (fun x => Bl a (x-X)) (fun x => Bl b (x-Z))
lemma hW (a) (k : 0<b) (X Z) : HI volume (fun x => ph b ‖x-(Z-X)‖*Bl a x) (Wb a b X Z) := by
  have := Dpot ((bB a).sh X) ((bB b).sh Z)
  --> this : HI volume (fun x => pot (fun z => Bl b (z - Z)) x * Bl a (x - X)) (DC (fun z => Bl a (z - X)) fun z => Bl b (z - Z))
  exact HI.to ⟨this.1.comp_add_right X,(integral_add_right_eq_self (fun x => pot (fun z => Bl b (z-Z)) x*Bl a (x-X)) X).trans this.2⟩ (fun x => by simp [potsh,pB k,sub_sub_eq_add_sub]) rfl
lemma spd (n x) : HasDerivAt (sp (n+1)) (sp n x) x := by
  refine hasDerivAt_of_hasDerivAt_of_ne' (x:=0) (fun y h => ?_) (by unfold sp; fun_prop) (by unfold sp; fun_prop) x
  --> y : ℝ;  h : y ≠ 0  ⊢ HasDerivAt (sp (n + 1)) (sp n y) y
  refine (((hasDerivAt_pow (n+1) y).mul (hasDerivAt_abs h)).div_const _).congr_deriv ?_
  --> ⊢ (↑(n + 1) * y ^ (n + 1 - 1) * |y| + y ^ (n + 1) * ↑(SignType.sign y)) / ↑(n + 1 + 1).factorial = sp n y
  rw [sp,←self_mul_sign y,Nat.factorial_succ (n+1)]; push_cast; field_simp; /-> ⊢ ↑(SignType.sign y) * ((↑n + 1) * y ^ n * y + y ^ (n + 1)) = y ^ n * y * ↑(SignType.sign y) * (↑n + 1 + 1) -/ ring
lemma T1d (b n x) : HasDerivAt (T1 b (n+1)) (T1 b n x) x := …  -- left out, as it's much like another proof
lemma Wval (h : 0<a) (k : 0<b) {x : Space} (p : 0<‖x‖) : Wb a b 0 x=WW a b ‖x‖ := by
  have I := hW a k 0 x
  --> I : HI volume (fun x_1 => ph b ‖x_1 - (x - 0)‖ * Bl a x_1) (Wb a b 0 x)
  have E (t) : T1 b 1 |t|=T1 b 1 t := by
    rcases abs_choice t with e|e <;> rw [e]
    --> e : |t| = -t  ⊢ T1 b 1 (-t) = T1 b 1 t
    simp only [T1,sp,show -t+b= -(t-b) by ring,show -t-b= -(t+b) by ring,abs_neg]; ring
  have F (t) (p : 0<t) : T1 b 0 t=t*ph b t := by
    simp only [T1,sp,ph,abs_of_pos (add_pos p k)]
    --> ⊢ 3 / (2 * b ^ 3) * (b * ((t + b) ^ (0 + 1) * (t + b) / ↑(0 + 1 + 1).factorial + (t - b) ^ (0 + 1) * |t - b| / ↑(0 + 1 + 1).factorial) - ((t + b) ^ (0 + 2) * (t + b) / ↑(0 + 2 + 1).factorial - (t - b) ^ (0 + 2) * |t - b| / ↑(0 + 2 + 1).factorial)) = t * if t ≤ b then (3 * b ^ 2 - t ^ 2) / (2 * b ^ 3) else t⁻¹
    split_ifs
    --> h✝ : t ≤ b  ⊢ … = t * ((3 * b ^ 2 - t ^ 2) / (2 * b ^ 3))
    · rw [abs_of_nonpos (by linarith)]; norm_num [Nat.factorial]; field_simp; /-> ⊢ 3 * (b * ((t + b) ^ 2 + (t - b) * (b - t)) * 6 - 2 * ((t + b) ^ 3 - (t - b) ^ 2 * (b - t))) = 2 * t * 6 * (3 * b ^ 2 - t ^ 2) -/ ring
    --> h✝ : ¬t ≤ b  ⊢ … = t * t⁻¹
    · rw [abs_of_nonneg (by linarith)]; norm_num [Nat.factorial]; field_simp; /-> ⊢ 3 * (b * ((t + b) ^ 2 + (t - b) ^ 2) * 6 - 2 * ((t + b) ^ 3 - (t - b) ^ 3)) = 2 ^ 2 * b ^ 3 * 6 -/ ring
  have C (n) : Continuous (T1 b n) := by unfold T1 sp; /-> ⊢ Continuous fun x => 3 / (2 * b ^ 3) * (b * ((x + b) ^ (n + 1) * |x + b| / ↑(n + 1 + 1).factorial + (x - b) ^ (n + 1) * |x - b| / ↑(n + 1 + 1).factorial) - ((x + b) ^ (n + 2) * |x + b| / ↑(n + 2 + 1).factorial - (x - b) ^ (n + 2) * |x - b| / ↑(n + 2 + 1).factorial)) -/ fun_prop
  rw [←I.2,polar I.1 h.le (fun y k => by simp [Bl,cut,k.not_ge]) ‖x‖ (fun s => 3/(2*a^3)/‖x‖*(s*(T1 b 1 (‖x‖+s)-T1 b 1 (‖x‖-s))))]
  --> ⊢ ∫ (r : ℝ) in 0..a, 3 / (2 * a ^ 3) / ‖x‖ * (r * (T1 b 1 (‖x‖ + r) - T1 b 1 (‖x‖ - r))) = WW a b ‖x‖
  · rw [intervalIntegral.integral_const_mul,intervalIntegral.integral_eq_sub_of_hasDerivAt (f:=fun s => s*(T1 b 2 (‖x‖+s)+T1 b 2 (‖x‖-s))-(T1 b 3 (‖x‖+s)-T1 b 3 (‖x‖-s))) _ (Continuous.intervalIntegrable (by fun_prop) _ _)]
    --> ⊢ 3 / (2 * a ^ 3) / ‖x‖ * (a * (T1 b 2 (‖x‖ + a) + T1 b 2 (‖x‖ - a)) - (T1 b 3 (‖x‖ + a) - T1 b 3 (‖x‖ - a)) - (0 * (T1 b 2 (‖x‖ + 0) + T1 b 2 (‖x‖ - 0)) - (T1 b 3 (‖x‖ + 0) - T1 b 3 (‖x‖ - 0)))) = WW a b ‖x‖
    · simp [WW]; /-> ⊢ 3 / (2 * a ^ 3) / ‖x‖ * (… - …) = 3 / (2 * a ^ 3) * (a * (T1 b 2 (‖x‖ + a) + T1 b 2 (‖x‖ - a)) - (T1 b 3 (‖x‖ + a) - T1 b 3 (‖x‖ - a))) / ‖x‖ -/ ring
    --> ⊢ ∀ x_1 ∈ uIcc 0 a, HasDerivAt (fun s => s * (T1 b 2 (‖x‖ + s) + T1 b 2 (‖x‖ - s)) - (T1 b 3 (‖x‖ + s) - T1 b 3 (‖x‖ - s))) (x_1 * (T1 b 1 (‖x‖ + x_1) - T1 b 1 (‖x‖ - x_1))) x_1
    exact fun s _ => (((hasDerivAt_id' s).mul (((T1d b 1 _).comp_const_add ‖x‖ s).add ((T1d b 1 _).comp_const_sub ‖x‖ s))).sub (((T1d b 2 _).comp_const_add ‖x‖ s).sub ((T1d b 2 _).comp_const_sub ‖x‖ s))).congr_deriv (by dsimp; /-> s : ℝ;  x✝ : s ∈ uIcc 0 a  ⊢ 1 * … + s * (T1 b 1 (‖x‖ + s) + -T1 b 1 (‖x‖ - s)) - (T1 b 2 (‖x‖ + s) - -T1 b 2 (‖x‖ - s)) = s * (T1 b 1 (‖x‖ + s) - T1 b 1 (‖x‖ - s)) -/ ring)
  --> ⊢ ∀ (r : ℝ), 0 < r → r < a → r ≠ ‖x‖ → r ^ 2 * ∫ (w : ↑Sp), ph b ‖r • ↑w - (x - 0)‖ * Bl a (r • ↑w) ∂dω = 3 / (2 * a ^ 3) / ‖x‖ * (r * (T1 b 1 (‖x‖ + r) - T1 b 1 (‖x‖ - r)))
  intro s u v w
  --> s : ℝ;  u : 0 < s;  v : s < a;  w : s ≠ ‖x‖
  --> ⊢ s ^ 2 * ∫ (w : ↑Sp), ph b ‖s • ↑w - (x - 0)‖ * Bl a (s • ↑w) ∂dω = 3 / (2 * a ^ 3) / ‖x‖ * (s * (T1 b 1 (‖x‖ + s) - T1 b 1 (‖x‖ - s)))
  simp only [sub_zero,Bl,cut,nsm u,if_pos v.le,integral_mul_const]
  --> ⊢ s ^ 2 * ((∫ (a : ↑Sp), ph b ‖s • ↑a - x‖ ∂dω) * (3 / (4 * π * a ^ 3))) = …
  rw [shell x p u w (ph b) (T1 b 1) (((C 0).continuousOn.div continuousOn_id fun t h => ne_of_gt h).congr fun t (h : 0<t) => by simp [F t h,h.ne']) fun t h => F t h ▸ T1d b 0 t,E]; field_simp; /-> ⊢ 2 ^ 2 * (T1 b 1 (‖x‖ + s) - T1 b 1 (‖x‖ - s)) = (T1 b 1 (‖x‖ + s) - T1 b 1 (‖x‖ - s)) * 4 -/ ring
lemma Wlip (h : 0<a) (k : 0<b) (X Z v : Space) : |Wb a b X Z-Wb a b 0 v|≤‖Z-X-v‖/max a b^2 := by
  have L {a b} (h : 0<a) (k : 0<b) (X Z u v : Space) : |Wb a b X Z-Wb a b u v|≤‖Z-X-(v-u)‖/b^2 := by
    rw [←((hW a k X Z).sub (hW a k u v)).2,←mul_one (_/_),←((B1 h).cm _).2,←norm_eq_abs]
    --> ⊢ ‖∫ (x : Space), (fun x => ph b ‖x - (Z - X)‖ * Bl a x - ph b ‖x - (v - u)‖ * Bl a x) x‖ ≤ ∫ (x : Space), (fun x => ‖Z - X - (v - u)‖ / b ^ 2 * Bl a x) x
    refine norm_integral_le_of_norm_le ((B1 h).cm _).1 (.of_forall fun x => ?_)
    --> x : Space
    --> ⊢ ‖ph b ‖x - (Z - X)‖ * Bl a x - ph b ‖x - (v - u)‖ * Bl a x‖ ≤ ‖Z - X - (v - u)‖ / b ^ 2 * Bl a x
    rw [←sub_mul,norm_mul,norm_of_nonneg (B0 h _)]
    --> ⊢ ‖ph b ‖x - (Z - X)‖ - ph b ‖x - (v - u)‖‖ * Bl a x ≤ ‖Z - X - (v - u)‖ / b ^ 2 * Bl a x
    refine mul_le_mul_of_nonneg_right ((phlip k (norm_nonneg _) (norm_nonneg _)).trans ?_) (B0 h _)
    --> ⊢ |‖x - (Z - X)‖ - ‖x - (v - u)‖| / b ^ 2 ≤ ‖Z - X - (v - u)‖ / b ^ 2
    gcongr; rw [abs_sub_comm]; /-> ⊢ |‖x - (v - u)‖ - ‖x - (Z - X)‖| ≤ ‖Z - X - (v - u)‖ -/ exact (abs_norm_sub_norm_le _ _).trans_eq (by congr 1; /-> ⊢ x - (v - u) - (x - (Z - X)) = Z - X - (v - u) -/ abel)
  rcases max_choice a b with e|e <;> rw [e]
  --> e : max a b = a  ⊢ |Wb a b X Z - Wb a b 0 v| ≤ ‖Z - X - v‖ / a ^ 2
  · have := L k h Z X v 0
    --> this : |Wb b a Z X - Wb b a v 0| ≤ ‖X - Z - (0 - v)‖ / a ^ 2
    rw [show X-Z-(0-v)= -(Z-X-v) by abel,norm_neg] at this
    --> this : |Wb b a Z X - Wb b a v 0| ≤ ‖Z - X - v‖ / a ^ 2
    simpa only [Wb,Dsym (fun x => Bl b _) (fun x => Bl a _)] using this
  --> e : max a b = b  ⊢ |Wb a b X Z - Wb a b 0 v| ≤ ‖Z - X - v‖ / b ^ 2
  · simpa using L h k X Z 0 v
lemma Wap (h : 0<a) (k : 0<b) (X Z : Space) {d e} (p : 0<d) (l : |‖X-Z‖-d|≤e) : |Wb a b X Z-WW a b d|≤e/max a b^2 := by
  obtain ⟨w,E⟩ : ∃ w : Sp, Z-X=‖Z-X‖•w.1 := by
    by_cases z : Z-X=0
    --> z : Z - X = 0
    · exact ⟨⟨ee 0,by simp [ee]⟩,by simp [z]⟩
    --> z : ¬Z - X = 0
    · exact ⟨⟨‖Z-X‖⁻¹•(Z-X),by simp [norm_smul,z]⟩,by simp [z]⟩
  have := Wlip h k X Z (d•w.1)
  --> this : |Wb a b X Z - Wb a b 0 (d • ↑w)| ≤ ‖Z - X - d • ↑w‖ / max a b ^ 2
  rw [Wval h k (by rwa [nsm p]),nsm p,E,←sub_smul,norm_smul] at this
  --> this : |Wb a b X Z - WW a b d| ≤ ‖‖Z - X‖ - d‖ * ‖↑w‖ / max a b ^ 2
  refine this.trans ?_; gcongr; /-> ⊢ ‖‖Z - X‖ - d‖ * ‖↑w‖ ≤ e -/ simpa [norm_sub_rev Z] using l
lemma Wself (h : 0<a) (X) : Wb a a X X=2*(0.6/a) := by
  have := (hW a h X X).eq (g:=cut a fun s => (3*a^2-s^2)/(2*a^3)*(3/(4*π*a^3))) fun x => by simp only [sub_self,sub_zero,Bl,cut,ph]; /-> x : Space  ⊢ (if ‖x‖ ≤ a then (3 * a ^ 2 - ‖x‖ ^ 2) / (2 * a ^ 3) * (3 / (4 * π * a ^ 3)) else 0) = (if ‖x‖ ≤ a then (3 * a ^ 2 - ‖x‖ ^ 2) / (2 * a ^ 3) else ‖x‖⁻¹) * if ‖x‖ ≤ a then 3 / (4 * π * a ^ 3) else 0 -/ split_ifs <;> simp
  --> this : ∫ (x : Space), cut a (fun s => (3 * a ^ 2 - s ^ 2) / (2 * a ^ 3) * (3 / (4 * π * a ^ 3))) x = Wb a a X X
  rw [←this,icut h.le (by fun_prop),intervalIntegral.integral_congr (g:=fun s => (3*a^2*s^2-s^4)*(3/(8*π*a^6))) fun s _ => by ring,intervalIntegral.integral_mul_const,intervalIntegral.integral_sub (Continuous.intervalIntegrable (by fun_prop) _ _) (by simp)]
  --> ⊢ 4 * π * (((∫ (x : ℝ) in 0..a, 3 * a ^ 2 * x ^ 2) - ∫ (x : ℝ) in 0..a, x ^ 4) * (3 / (8 * π * a ^ 6))) = 2 * (0.6 / a)
  norm_num; field_simp; /-> ⊢ 4 * (5 - 1) = 8 * 2 -/ ring
lemma Wle (h : 0<a) (k : 0<b) {X Z} (n : X≠Z) : Wb a b X Z≤‖X-Z‖⁻¹ := by
  have := (hW a k X Z).le (hi (sC.sh (bB a) (Z-X))) ((Measure.ae_ne volume (Z-X)).mono fun x n => mul_le_mul_of_nonneg_right (phle k (norm_sub_pos_iff.2 n)) (B0 h _))
  --> this : Wb a b X Z ≤ ∫ (x : Space), ‖x - (Z - X)‖⁻¹ * Bl a x
  rw [norm_sub_rev]; /-> ⊢ Wb a b X Z ≤ ‖Z - X‖⁻¹ -/ exact this.trans ((pB h _).trans_le (phle h (norm_sub_pos_iff.2 n.symm)))
end
def XX : Fin 13 → Space := ![!₂[0,0,0],!₂[-6.04,0,-3.733],!₂[0,3.733,-6.04],!₂[0,-3.733,6.04],!₂[6.04,0,3.733],!₂[0,3.733,6.04],!₂[-3.733,6.04,0],!₂[3.733,-6.04,0],!₂[0,-3.733,-6.04],!₂[6.04,0,-3.733],!₂[3.733,6.04,0],!₂[-3.733,-6.04,0],!₂[-6.04,0,3.733]]
lemma nuc : nuclei=List.ofFn fun A => (18,XX A) := rfl
lemma far : ∀ A B, A≠B → 7.1<‖XX A-XX B‖ := by
  have e (x : Space) : 7.1<‖x‖ ↔ 7.1^2<x 0^2+x 1^2+x 2^2 := by rw [←nsq,sq_lt_sq₀ (by norm_num) (norm_nonneg _)]
  simp only [e,Fin.forall_fin_succ,XX,Matrix.cons_val_succ,Matrix.cons_val_zero,PiLp.sub_apply,Matrix.cons_val]
  norm_num
lemma far' {A B} (h : A≠B) (x) : 7.1<‖x-XX A‖+‖x-XX B‖ := by linarith [far A B h,norm_sub_le_norm_sub_add_norm_sub (XX A) x (XX B),norm_sub_rev x (XX A)]
def SN := ∑ A, ∑ B, ‖XX A-XX B‖⁻¹
lemma rep : nuclearRepulsion nuclei=162*SN := by
  have (n) (X : Fin n → Space) : nuclearRepulsion (List.ofFn fun A => (18,X A))=162*∑ A, ∑ B, ‖X A-X B‖⁻¹ := by
    induction n with
    --> X : Fin 0 → Space
    | zero => simp [nuclearRepulsion]
    --> ih : ∀ (X : Fin n → Space), nuclearRepulsion (List.ofFn fun A => (18, X A)) = 162 * ∑ A, ∑ B, ‖X A - X B‖⁻¹
    --> X : Fin (n + 1) → Space
    | succ n ih => simp [nuclearRepulsion,ih,Fin.sum_univ_succ,List.sum_ofFn,Finset.sum_add_distrib,div_eq_mul_inv,←Finset.mul_sum,norm_sub_rev (X 0)]; /-> ⊢ 18 * 18 * ∑ i, ‖X i.succ - X 0‖⁻¹ + 162 * ∑ A, ∑ B, ‖X A.succ - X B.succ‖⁻¹ = 162 * (∑ i, ‖X i.succ - X 0‖⁻¹ + (∑ x, ‖X x.succ - X 0‖⁻¹ + ∑ A, ∑ B, ‖X A.succ - X B.succ‖⁻¹)) -/ ring
  rw [nuc,this,SN]
lemma coul {n} (x : Cf n) : coulomb nuclei x=1/2*(∑ i, ∑ j, ‖x i-x j‖⁻¹)-18*∑ i, ∑ A, ‖x i-XX A‖⁻¹ := by
  have e (i j) : ‖x i-x j‖⁻¹=(if j< i then ‖x i-x j‖⁻¹ else 0)+(if i<j then ‖x j-x i‖⁻¹ else 0) := by
    rcases lt_trichotomy i j with h|h|h
    --> h : i < j
    · simp [h,h.not_gt,norm_sub_rev]
    --> h : i = j
    · simp [h]
    --> h : j < i
    · simp [h,h.not_gt]
  rw [Finset.sum_congr rfl fun i _ => Finset.sum_congr rfl fun j _ => e i j]
  --> ⊢ coulomb nuclei x = 1 / 2 * ∑ i, ∑ j, ((if j < i then ‖x i - x j‖⁻¹ else 0) + if i < j then ‖x j - x i‖⁻¹ else 0) - 18 * ∑ i, ∑ A, ‖x i - XX A‖⁻¹
  simp only [Finset.sum_add_distrib]; rw [Finset.sum_comm (f:=fun i j => if i<j then ‖x j-x i‖⁻¹ else 0)]
  --> ⊢ coulomb nuclei x = 1 / 2 * ((∑ x_1, ∑ x_2, if x_2 < x_1 then ‖x x_1 - x x_2‖⁻¹ else 0) + ∑ y, ∑ x_1, if x_1 < y then ‖x y - x x_1‖⁻¹ else 0) - 18 * ∑ i, ∑ A, ‖x i - XX A‖⁻¹
  simp only [coulomb,nuc,List.map_ofFn,List.sum_ofFn,Function.comp,←Finset.sum_filter,Finset.filter_gt_eq_Iio,Finset.sum_sub_distrib,div_eq_mul_inv,←Finset.mul_sum]; /-> ⊢ 1 * ∑ i, ∑ i_1 < i, ‖x i - x i_1‖⁻¹ - 18 * ∑ i, ∑ i_1, ‖x i - XX i_1‖⁻¹ = 1 * 2⁻¹ * (∑ x_1, ∑ x_2 < x_1, ‖x x_1 - x x_2‖⁻¹ + ∑ x_1, ∑ x_2 < x_1, ‖x x_1 - x x_2‖⁻¹) - 18 * ∑ i, ∑ A, ‖x i - XX A‖⁻¹ -/ ring
def sig (x : Space) := ∑ k : Fin 24, cc k*Bl (bb k) x
lemma bsig : BC sig := BC.sum _ fun _ => (bB _).cm _
lemma nsig (F : Facts) : Nw sig Rs QQ := by
  have h (k : Fin 24) := F.2.2.2.1 k k.2
  --> h : ∀ (k : Fin 24), 0 < bb ↑k ∧ bb ↑k ≤ Rs
  refine ⟨bsig,fun x l => Finset.sum_eq_zero fun k _ => by rw [(nB (h k).1).z x ((h k).2.trans_lt l),mul_zero],fun x l => ?_,(h 0).1.trans_le (h 0).2⟩
  --> x : Space;  l : Rs ≤ ‖x‖  ⊢ pot sig x = QQ * ‖x‖⁻¹
  refine ((HI.sum fun k : Fin 24 => HI.cm ⟨sC.sh (bB (bb k)) x,(nB (h k).1).p x ((h k).2.trans l)⟩ (cc k)).eq fun y => ?_).trans ?_
  --> y : Space  ⊢ ‖y - x‖⁻¹ * sig y = ∑ i, cc ↑i * (‖y - x‖⁻¹ * Bl (bb ↑i) y)
  · rw [sig,Finset.mul_sum]; sc k; /-> k : Fin 24;  x✝ : k ∈ Finset.univ  ⊢ ‖y - x‖⁻¹ * (cc ↑k * Bl (bb ↑k) y) = cc ↑k * (‖y - x‖⁻¹ * Bl (bb ↑k) y) -/ ring
  --> ⊢ ∑ i, cc ↑i * (1 * ‖x‖⁻¹) = QQ * ‖x‖⁻¹
  · simp only [QQ,Finset.sum_range,one_mul,Finset.sum_mul]
lemma Dbs (F : Facts) {a d e} (h : 0<a) (X Z : Space) (p : 0<d) (l : |‖X-Z‖-d|≤e) : vv a d e≤DC (fun x => Bl a (x-X)) (fun x => sig (x-Z))-0.6/a-mu := by
  have := Dsum (fun _ : Unit => (bB a).sh X) (fun k : Fin 24 => (bB (bb k)).sh Z) (fun _ => 1) (fun k => cc k)
  --> this : (DC (fun x => ∑ i, 1 * Bl a (x - X)) fun x => ∑ i, cc ↑i * Bl (bb ↑i) (x - Z)) = ∑ i, ∑ j, 1 * cc ↑j * DC (fun z => Bl a (z - X)) fun z => Bl (bb ↑j) (z - Z)
  simp only [Fintype.sum_unique,one_mul] at this
  --> this : (DC (fun x => Bl a (x - X)) …) = ∑ x, cc ↑x * DC (fun x => Bl a (x - X)) fun z => Bl (bb ↑x) (z - Z)
  simp only [sig,this,vv,Finset.sum_range,sub_le_sub_iff_right]
  --> ⊢ ∑ i, (cc ↑i * WW a (bb ↑i) d - |cc ↑i| * (e / max a (bb ↑i) ^ 2)) ≤ ∑ x, cc ↑x * DC (fun x => Bl a (x - X)) fun z => Bl (bb ↑x) (z - Z)
  refine Finset.sum_le_sum fun k _ => ?_
  --> k : Fin 24;  x✝ : k ∈ Finset.univ
  --> ⊢ cc ↑k * WW a (bb ↑k) d - |cc ↑k| * (e / max a (bb ↑k) ^ 2) ≤ cc ↑k * DC (fun x => Bl a (x - X)) fun z => Bl (bb ↑k) (z - Z)
  have := mul_le_mul_of_nonneg_left (Wap h (F.2.2.2.1 k k.2).1 X Z p l) (abs_nonneg (cc k))
  --> this : |cc ↑k| * |Wb a (bb ↑k) X Z - WW a (bb ↑k) d| ≤ |cc ↑k| * (e / max a (bb ↑k) ^ 2)
  rw [←abs_mul,abs_le,Wb] at this; /-> this : -(|cc ↑k| * (e / max a (bb ↑k) ^ 2)) ≤ cc ↑k * ((DC (fun x => Bl a (x - X)) fun x => Bl (bb ↑k) (x - Z)) - WW a (bb ↑k) d) ∧ cc ↑k * ((DC (fun x => Bl a (x - X)) fun x => Bl (bb ↑k) (x - Z)) - WW a (bb ↑k) d) ≤ |cc ↑k| * (e / max a (bb ↑k) ^ 2) -/ linarith [this.1]
lemma Dss (F : Facts) (X : Space) : DC (fun x => sig (x-X)) (fun x => sig (x-X))≤DD := by
  have b (k : Fin 24) := (bB (bb k)).sh X
  --> b : ∀ (k : Fin 24), BC fun z => Bl (bb ↑k) (z - X)
  simp only [sig,Dsum b b,DD,Finset.sum_range]
  --> ⊢ (∑ i, ∑ j, cc ↑i * cc ↑j * DC (fun z => Bl (bb ↑i) (z - X)) fun z => Bl (bb ↑j) (z - X)) ≤ ∑ i, ∑ i_1, (cc ↑i * cc ↑i_1 * WW (bb ↑i) (bb ↑i_1) 1e-10 + |cc ↑i * cc ↑i_1| * (1e-10 / max (bb ↑i) (bb ↑i_1) ^ 2))
  refine Finset.sum_le_sum fun j _ => Finset.sum_le_sum fun k _ => ?_
  --> j : Fin 24;  x✝¹ : j ∈ Finset.univ;  k : Fin 24;  x✝ : k ∈ Finset.univ
  --> ⊢ (cc ↑j * cc ↑k * DC (fun z => Bl (bb ↑j) (z - X)) fun z => Bl (bb ↑k) (z - X)) ≤ cc ↑j * cc ↑k * WW (bb ↑j) (bb ↑k) 1e-10 + |cc ↑j * cc ↑k| * (1e-10 / max (bb ↑j) (bb ↑k) ^ 2)
  have := mul_le_mul_of_nonneg_left (Wap (F.2.2.2.1 j j.2).1 (F.2.2.2.1 k k.2).1 X X (d:=0.0000000001) (e:=0.0000000001) (by norm_num) (by norm_num)) (abs_nonneg (cc j*cc k))
  --> this : |cc ↑j * cc ↑k| * |Wb (bb ↑j) (bb ↑k) X X - WW (bb ↑j) (bb ↑k) 1e-10| ≤ |cc ↑j * cc ↑k| * (1e-10 / max (bb ↑j) (bb ↑k) ^ 2)
  rw [←abs_mul,abs_le,Wb] at this; /-> this : -(|cc ↑j * cc ↑k| * (1e-10 / max (bb ↑j) (bb ↑k) ^ 2)) ≤ cc ↑j * cc ↑k * ((DC (fun x => Bl (bb ↑j) (x - X)) fun x => Bl (bb ↑k) (x - X)) - WW (bb ↑j) (bb ↑k) 1e-10) ∧ cc ↑j * cc ↑k * ((DC (fun x => Bl (bb ↑j) (x - X)) fun x => Bl (bb ↑k) (x - X)) - WW (bb ↑j) (bb ↑k) 1e-10) ≤ … -/ linarith [this.2]
lemma onsager (F : Facts) {n} (x : Cf n) (inj : ∀ i j, i≠j → x i≠x j) (a : Fin n → ℝ) (p : ∀ i, 0<a i) :
    ∑ i, ((∑ A, (DC (fun y => Bl (a i) (y-x i)) (fun y => sig (y-XX A))-18*‖x i-XX A‖⁻¹))-0.6/a i)≤coulomb nuclei x+nuclearRepulsion nuclei+13*DD/2+0.00001 := by
  let f : Fin n⊕Fin 13 → Space → ℝ := Sum.elim (fun i y => Bl (a i) (y-x i)) (fun A y => sig (y-XX A))
  have b (i) : BC (f i) := by cases i; /-> val✝ : Fin n  ⊢ BC (f (Sum.inl val✝)) -/ exacts [(bB _).sh _,bsig.sh _]
  have P := Dpos (BC.sum Finset.univ fun i => (b i).cm (Sum.elim (fun _ => 1) (fun _ => -1) i))
  --> P : 0 ≤ DC (fun x => ∑ i, Sum.elim (fun x => 1) (fun x => -1) i * f i x) fun x => ∑ i, Sum.elim (fun x => 1) (fun x => -1) i * f i x
  rw [Dsum b b] at P
  --> P : 0 ≤ ∑ i, ∑ j, Sum.elim (fun x => 1) (fun x => -1) i * Sum.elim (fun x => 1) (fun x => -1) j * DC (f i) (f j)
  simp only [Fintype.sum_sum_type,f,Sum.elim_inl,Sum.elim_inr,Finset.sum_add_distrib,←Finset.mul_sum,Dsym (fun y => sig _) (fun y => Bl _ _)] at P
  --> P : 0 ≤ ((1 * 1 * ∑ i, ∑ i_1, DC (fun y => Bl (a i) (y - x i)) fun y => Bl (a i_1) (y - x i_1)) + -1 * 1 * ∑ i, ∑ i_1, DC (fun y => Bl (a i_1) (y - x i_1)) fun y => sig (y - XX i)) + ((1 * -1 * ∑ i, ∑ i_1, DC (fun y => Bl (a i) (y - x i)) fun y => sig (y - XX i_1)) + -1 * -1 * ∑ i, ∑ i_1, DC (fun y => sig (y - XX i)) fun y => sig (y - XX i_1))
  rw [Finset.sum_comm (γ:=Fin 13) (α:=Fin n)] at P
  --> P : 0 ≤ (… + -1 * 1 * ∑ y, ∑ x_1, DC (fun y_1 => Bl (a y) (y_1 - x y)) fun y => sig (y - XX x_1)) + …
  have u : ∑ i, ∑ j, Wb (a i) (a j) (x i) (x j)≤∑ i, ∑ j, (‖x i-x j‖⁻¹+if i=j then 2*(0.6/a i) else 0) := by
    gcongr with i _ j; split_ifs with e
    --> i : Fin n;  a✝¹ : i ∈ Finset.univ;  j : Fin n;  a✝ : j ∈ Finset.univ;  e : i = j
    --> ⊢ Wb (a i) (a j) (x i) (x j) ≤ ‖x i - x j‖⁻¹ + 2 * (0.6 / a i)
    · simp [e,Wself (p j)]
    --> i : Fin n;  a✝¹ : i ∈ Finset.univ;  j : Fin n;  a✝ : j ∈ Finset.univ;  e : ¬i = j
    --> ⊢ Wb (a i) (a j) (x i) (x j) ≤ ‖x i - x j‖⁻¹ + 0
    · simpa using Wle (p i) (p j) (inj i j e)
  have v : ∑ A, ∑ B, DC (fun y => sig (y-XX A)) (fun y => sig (y-XX B))≤∑ A, ∑ B, (324*‖XX A-XX B‖⁻¹+1e-7+if A=B then DD else 0) := by
    obtain ⟨q,r,s,_⟩ := F.2.2.2.2.1
    --> q : 18 ≤ QQ;  r : QQ ≤ 18.000000001;  s : Rs < 3.55;  right✝ : mu ≤ -0.6 / (3.55 - Rs)
    gcongr with A _ B
    --> A : Fin 13;  a✝¹ : A ∈ Finset.univ;  B : Fin 13;  a✝ : B ∈ Finset.univ
    --> ⊢ (DC (fun y => sig (y - XX A)) fun y => sig (y - XX B)) ≤ 324 * ‖XX A - XX B‖⁻¹ + 1e-7 + if A = B then DD else 0
    have z : 0≤‖XX A-XX B‖⁻¹ := by positivity
    split_ifs with e
    --> e : A = B
    --> ⊢ (DC (fun y => sig (y - XX A)) fun y => sig (y - XX B)) ≤ 324 * ‖XX A - XX B‖⁻¹ + 1e-7 + DD
    · subst e; /-> z : 0 ≤ ‖XX A - XX A‖⁻¹  ⊢ (DC (fun y => sig (y - XX A)) fun y => sig (y - XX A)) ≤ 324 * ‖XX A - XX A‖⁻¹ + 1e-7 + DD -/ linarith [Dss F (XX A)]
    --> e : ¬A = B
    --> ⊢ (DC (fun y => sig (y - XX A)) fun y => sig (y - XX B)) ≤ 324 * ‖XX A - XX B‖⁻¹ + 1e-7 + 0
    have := far A B e
    --> this : 7.1 < ‖XX A - XX B‖
    rw [Dsep (nsig F) (nsig F) (by linarith)]
    --> ⊢ QQ * QQ * ‖XX A - XX B‖⁻¹ ≤ 324 * ‖XX A - XX B‖⁻¹ + 1e-7 + 0
    have i : ‖XX A-XX B‖⁻¹≤1 := inv_le_one_of_one_le₀ (by linarith)
    have j : QQ*QQ≤324+1e-7 := by nlinarith only [q,r]
    nlinarith only [i,j,z]
  simp only [Finset.sum_add_distrib,Finset.sum_ite_eq,Finset.mem_univ,if_true,←Finset.mul_sum,Wb,Finset.sum_const,Finset.card_univ,Fintype.card_fin,nsmul_eq_mul] at u v
  --> u : (∑ i, ∑ j, DC (fun x_1 => Bl (a i) (x_1 - x i)) fun x_1 => Bl (a j) (x_1 - x j)) ≤ ∑ x_1, ∑ x_2, ‖x x_1 - x x_2‖⁻¹ + 2 * ∑ i, 0.6 / a i
  --> v : … ≤ 324 * ∑ i, ∑ i_1, ‖XX i - XX i_1‖⁻¹ + ↑13 * (↑13 * 1e-7) + ↑13 * DD
  simp only [coul,rep,SN,Finset.sum_sub_distrib,←Finset.mul_sum]; push_cast at v; /-> v : … ≤ 324 * ∑ i, ∑ i_1, ‖XX i - XX i_1‖⁻¹ + 13 * (13 * 1e-7) + 13 * DD  ⊢ (∑ x_1, ∑ x_2, DC (fun y => Bl (a x_1) (y - x x_1)) fun y => sig (y - XX x_2)) - 18 * ∑ i, ∑ i_1, ‖x i - XX i_1‖⁻¹ - ∑ x, 0.6 / a x ≤ 1 / 2 * ∑ i, ∑ j, ‖x i - x j‖⁻¹ - 18 * ∑ i, ∑ A, ‖x i - XX A‖⁻¹ + 162 * ∑ A, ∑ B, ‖XX A - XX B‖⁻¹ + 13 * DD / 2 + 1e-5 -/ linarith
open Numerics
lemma rpos (i) : 0<rr i := by unfold rr; /-> ⊢ 0 < 3.55 * rexp ((↑i - ↑NN) / 100000) -/ positivity
lemma rmono : StrictMono rr := fun i j h => by unfold rr; /-> ⊢ 3.55 * rexp ((↑i - ↑NN) / 100000) < 3.55 * rexp ((↑j - ↑NN) / 100000) -/ gcongr
lemma rN : rr NN=3.55 := by simp [rr]
def lg (r : ℝ) := 100000*log (r/3.55)+NN
lemma rle {r} (p : 0<r) (i) : rr i≤r ↔ (i:ℝ)≤lg r := by
  rw [rr,←le_div_iff₀' (by norm_num),←le_log_iff_exp_le (by positivity),lg]; /-> ⊢ (↑i - ↑NN) / 100000 ≤ log (r / 3.55) ↔ ↑i ≤ 100000 * log (r / 3.55) + ↑NN -/ constructor <;> intro <;> linarith
def st (c : ℝ) (g : ℕ → ℝ) (r : ℝ) := if r<rr 0 then c else if r<3.55 then g (min ⌊lg r⌋₊ NN) else 0
@[fun_prop] lemma stm (c g) : Measurable (st c g) :=
  .ite measurableSet_Iio measurable_const (.ite measurableSet_Iio ((measurable_from_nat (f:=fun i => g (min i NN))).comp (Measurable.nat_floor (by unfold lg; fun_prop))) measurable_const)
lemma stb (c g) : ∃ C, ∀ r, |st c g r|≤C := by
  obtain ⟨C,h⟩ := ((finite_Iic NN).image fun i => |g i|).bddAbove
  --> C : ℝ;  h : C ∈ upperBounds ((fun i => |g i|) '' Iic NN)
  refine ⟨max |c| C,fun r => ?_⟩; unfold st; split_ifs
  --> r : ℝ;  h✝ : r < rr 0  ⊢ |c| ≤ max |c| C
  · simp
  --> r : ℝ;  h✝¹ : ¬r < rr 0;  h✝ : r < 3.55  ⊢ |g (min ⌊lg r⌋₊ NN)| ≤ max |c| C
  · exact le_max_of_le_right (h ⟨_,by simp,rfl⟩)
  --> r : ℝ;  h✝¹ : ¬r < rr 0;  h✝ : ¬r < 3.55  ⊢ |0| ≤ max |c| C
  · simp
lemma stz (c g) {r} (h : 3.55≤r) : st c g r=0 := by
  have := rmono.monotone (Nat.zero_le NN); rw [rN] at this
  --> this : rr 0 ≤ 3.55
  rw [st,if_neg (by linarith),if_neg h.not_gt]
lemma stc (c g) {i r} (h : i<NN) (a : rr i≤r) (b : r<rr (i+1)) : st c g r=g i := by
  have p := (rpos i).trans_le a
  --> p : 0 < r
  have : ⌊lg r⌋₊=i := Nat.floor_eq_on_Ico i _ ⟨(rle p i).1 a,by simpa using mt (rle p _).2 b.not_ge⟩
  rw [st,if_neg ((rmono.monotone i.zero_le).trans a).not_gt,if_pos (rN ▸ b.trans_le (rmono.monotone h)),this,min_eq_left h.le]
lemma cell {r} (a : rr 0≤r) (n) (b : r<rr n) : ∃ i<n, rr i≤r ∧ r<rr (i+1) := by
  induction n with
  --> b : r < rr 0  ⊢ ∃ i < 0, rr i ≤ r ∧ r < rr (i + 1)
  | zero => linarith
  | succ n ih =>
    --> ih : r < rr n → ∃ i < n, rr i ≤ r ∧ r < rr (i + 1);  b : r < rr (n + 1)
    --> ⊢ ∃ i < n + 1, rr i ≤ r ∧ r < rr (i + 1)
    by_cases l : r<rr n
    --> l : r < rr n
    · obtain ⟨i,h,k⟩ := ih l; /-> i : ℕ;  h : i < n;  k : rr i ≤ r ∧ r < rr (i + 1) -/ exact ⟨i,by omega,k⟩
    --> l : ¬r < rr n
    · exact ⟨n,by omega,not_lt.1 l,b⟩
lemma sti (c g) {u : ℝ → ℝ} (h : Continuous u) (a b) : IntervalIntegrable (fun r => st c g r*u r) volume a b := by
  obtain ⟨C,k⟩ := stb c g
  --> C : ℝ;  k : ∀ (r : ℝ), |st c g r| ≤ C
  exact intervalIntegrable_iff.2 (Integrable.bdd_mul (h.intervalIntegrable a b).def' (stm c g).aestronglyMeasurable (.of_forall k))
def prim (c g) (u : ℝ → ℝ) (r : ℝ) := ∫ s in 0..r, st c g s*u s
lemma primc (c g) {u} (h : Continuous u) : Continuous (prim c g u) := intervalIntegral.continuous_primitive (sti c g h) 0
lemma primd (c g) {u} (h : Continuous u) {i r} (l : i<NN) (m : r ∈ Ioo (rr i) (rr (i+1))) : HasDerivAt (prim c g u) (g i*u r) r := by
  rw [←stc c g l m.1.le m.2]
  --> ⊢ HasDerivAt (prim c g u) (st c g r * u r) r
  refine intervalIntegral.integral_hasDerivAt_right (sti c g h _ _) ((stm c g).mul h.measurable).stronglyMeasurable.stronglyMeasurableAtFilter (ContinuousAt.congr (f:=fun r => g i*u r) (by fun_prop) ?_)
  --> ⊢ (fun r => g i * u r) =ᶠ[𝓝 r] fun x => st c g x * u x
  filter_upwards [isOpen_Ioo.mem_nhds m] with s m; /-> s : ℝ;  m : s ∈ Ioo (rr i) (rr (i + 1))  ⊢ g i * u s = st c g s * u s -/ rw [stc c g l m.1.le m.2]
lemma prim0 (c g u) : prim c g u (rr 0)=∫ s in 0..rr 0, c*u s := by
  simp only [prim,intervalIntegral.integral_of_le (rpos 0).le,integral_Ioc_eq_integral_Ioo]
  --> ⊢ ∫ (s : ℝ) in Ioo 0 (rr 0), st c g s * u s ∂volume = ∫ (s : ℝ) in Ioo 0 (rr 0), c * u s ∂volume
  exact setIntegral_congr_fun measurableSet_Ioo fun s m => by simp [st,m.2]
abbrev qs := st (-1/4) qq
abbrev dr : Measure ℝ := volume.restrict (Ioc 0 3.55)
lemma drI (f : ℝ → ℝ) : ∫ r in 0..3.55, f r=∫ r, f r ∂dr := intervalIntegral.integral_of_le (by norm_num)
set_option maxRecDepth 20000 in
lemma radial (F : Facts) {l : ℕ} (hl : l<3) {u v : ℝ → ℝ} (d : ∀ r, HasDerivAt u (v r) r) (cv : Continuous v) :
    0≤(∫ r, r^2*v r^2+l*(l+1)*u r^2+qs r*u r^2 ∂dr)+∑ k : Fin 3, prim 0 (ff l · k) u 3.55^2 := by
  obtain ⟨-,-,-,-,-,-,bd,ps,-⟩ := F
  --> bd : ∀ l < 3, rr 0 / 2 ≤ SS l 0 0 0 ∧ psd 4 fun a b => ↑(if a = b ∧ 0 < a then 1 else 0) - SS l NN a b
  --> ps : ∀ i < NN, ∀ l < 3, ∀ e < 2, psd 5 fun a b => MM l i (i + e) a b
  have cu : Continuous u := continuous_iff_continuousAt.2 fun r => (d r).continuousAt
  have c2 : Continuous fun r => u r^2 := by fun_prop
  have ce : Continuous fun r => r^2*v r^2+l*(l+1)*u r^2 := by fun_prop
  let y (a : ℕ) := if a=0 then u else prim 0 (ff l · (a-1)) u
  have cy (a) : Continuous (y a) := by unfold y; split_ifs; /-> h✝ : a = 0  ⊢ Continuous u -/ exacts [cu,primc _ _ cu]
  let E (r) := (∫ r in 0..r, r^2*v r^2+l*(l+1)*u r^2)+prim (-1/4) qq (fun r => u r^2) r
  have cE : Continuous E := (intervalIntegral.continuous_primitive ce.intervalIntegrable 0).add (primc _ _ c2)
  have K (i) (h : i≤NN) : 0≤E (rr i)+∑ a ∈ Finset.range 4, ∑ b ∈ Finset.range 4, SS l i a b*(y a (rr i)*y b (rr i)) := by
    induction i with
    | zero =>
      --> h : 0 ≤ NN
      --> ⊢ 0 ≤ E (rr 0) + ∑ a ∈ Finset.range 4, ∑ b ∈ Finset.range 4, SS l 0 a b * (y a (rr 0) * y b (rr 0))
      have := intervalIntegral.sub_le_integral_of_hasDeriv_right_of_le (g:=fun r => -1/2*(r*u r^2)) (φ:=fun r => r^2*v r^2+l*(l+1)*u r^2+ -1/4*u r^2) (rpos 0).le (by fun_prop) (fun r _ => (((hasDerivAt_id' r).fun_mul ((d r).fun_pow 2)).const_mul (-1/2)).hasDerivWithinAt) (Continuous.integrableOn_Icc (by fun_prop)) fun r _ => by
        --> r : ℝ;  x✝ : r ∈ Ioo 0 (rr 0)
        --> ⊢ -1 / 2 * (1 * u r ^ 2 + r * (↑2 * u r ^ (2 - 1) * v r)) ≤ r ^ 2 * v r ^ 2 + ↑l * (↑l + 1) * u r ^ 2 + -1 / 4 * u r ^ 2
        have : 0≤l*(l+1)*u r^2+(r*v r+u r/2)^2 := by positivity
        norm_num; /-> ⊢ 1 / 4 * u r ^ 2 ≤ 1 / 2 * (u r ^ 2 + r * (2 * u r * v r)) + (r ^ 2 * v r ^ 2 + ↑l * (↑l + 1) * u r ^ 2) -/ linarith
      --> this : -1 / 2 * (rr 0 * u (rr 0) ^ 2) - -1 / 2 * (0 * u 0 ^ 2) ≤ ∫ (y : ℝ) in 0..rr 0, y ^ 2 * v y ^ 2 + ↑l * (↑l + 1) * u y ^ 2 + -1 / 4 * u y ^ 2
      rw [intervalIntegral.integral_add (ce.intervalIntegrable _ _) (Continuous.intervalIntegrable (by fun_prop) _ _),intervalIntegral.integral_const_mul] at this
      --> this : … ≤ (∫ (x : ℝ) in 0..rr 0, x ^ 2 * v x ^ 2 + ↑l * (↑l + 1) * u x ^ 2) + -1 / 4 * ∫ (x : ℝ) in 0..rr 0, u x ^ 2
      simp [E,y,Finset.sum_range_succ,prim0]
      --> ⊢ 0 ≤ ((∫ (r : ℝ) in 0..rr 0, r ^ 2 * v r ^ 2 + ↑l * (↑l + 1) * u r ^ 2) + -1 / 4 * ∫ (x : ℝ) in 0..rr 0, u x ^ 2) + SS l 0 0 0 * (u (rr 0) * u (rr 0))
      linarith [mul_le_mul_of_nonneg_right (bd l hl).1 (sq_nonneg (u (rr 0)))]
    | succ i ih =>
      --> ih : i ≤ NN → 0 ≤ E (rr i) + ∑ a ∈ Finset.range 4, ∑ b ∈ Finset.range 4, SS l i a b * (y a (rr i) * y b (rr i))
      --> h : i + 1 ≤ NN
      --> ⊢ 0 ≤ E (rr (i + 1)) + ∑ a ∈ Finset.range 4, ∑ b ∈ Finset.range 4, SS l (i + 1) a b * (y a (rr (i + 1)) * y b (rr (i + 1)))
      have p := sub_pos.2 (rmono (lt_add_one i))
      --> p : 0 < rr (i + 1) - rr i
      obtain ⟨T,hT⟩ : ∃ T : ℕ → ℕ → ℝ, ∀ a b, (SS l (i+1) a b-SS l i a b)/(rr (i+1)-rr i)=T a b := ⟨_,fun _ _ => rfl⟩
      have S (a b) : SS l (i+1) a b=SS l i a b+(rr (i+1)-rr i)*T a b := by rw [←hT]; field_simp; /-> ⊢ SS l (i + 1) a b = SS l i a b + (SS l (i + 1) a b - SS l i a b) -/ ring
      let G (r) := E r+∑ a ∈ Finset.range 4, ∑ b ∈ Finset.range 4, (SS l i a b+(r-rr i)*T a b)*(y a r*y b r)
      have D (r) (m : r ∈ Ioo (rr i) (rr (i+1))) : ∃ z, HasDerivAt G z r ∧ 0≤z := by
        have dy (a) : HasDerivAt (y a) (if a=0 then v r else ff l i (a-1)*u r) r := by unfold y; split_ifs; /-> h✝ : a = 0  ⊢ HasDerivAt u (v r) r -/ exacts [d r,primd _ _ cu h m]
        refine ⟨_,((ce.integral_hasStrictDerivAt 0 r).hasDerivAt.fun_add (primd _ _ c2 h m)).fun_add (HasDerivAt.fun_sum fun a _ => HasDerivAt.fun_sum fun b _ => ((((hasDerivAt_id' r).sub_const _).mul_const _).const_add _).fun_mul ((dy a).fun_mul (dy b))),?_⟩
        --> ⊢ 0 ≤ r ^ 2 * v r ^ 2 + ↑l * (↑l + 1) * u r ^ 2 + qq i * u r ^ 2 + ∑ i_1 ∈ Finset.range 4, ∑ i_2 ∈ Finset.range 4, (1 * T i_1 i_2 * (y i_1 r * y i_2 r) + (SS l i i_1 i_2 + (r - rr i) * T i_1 i_2) * ((if i_1 = 0 then v r else ff l i (i_1 - 1) * u r) * y i_2 r + y i_1 r * if i_2 = 0 then v r else ff l i (i_2 - 1) * u r))
        have q (e) (k) := ps i h l hl e k fun a => if a=4 then v r else y a r
        --> q : ∀ e < 2, 0 ≤ ∑ i_1 ∈ Finset.range 5, ∑ j ∈ Finset.range 5, (if i_1 = 4 then v r else y i_1 r) * (fun a b => MM l i (i + e) a b) i_1 j * if j = 4 then v r else y j r
        refine le_trans (mul_nonneg (sub_nonneg.2 (pow_le_pow_left₀ (rpos i).le m.1.le 2)) (sq_nonneg (v r))) (sub_nonneg.1 ?_)
        --> ⊢ 0 ≤ … - (r ^ 2 - rr i ^ 2) * v r ^ 2
        refine nonneg_of_mul_nonneg_right ((add_nonneg (mul_nonneg (sub_pos.2 m.2).le (q 0 (by simp))) (mul_nonneg (sub_pos.2 m.1).le (q 1 (by simp)))).trans_eq ?_) p
        --> ⊢ (((rr (i + 1) - r) * ∑ i_1 ∈ Finset.range 5, ∑ j ∈ Finset.range 5, (if i_1 = 4 then v r else y i_1 r) * (fun a b => MM l i (i + 0) a b) i_1 j * if j = 4 then v r else y j r) + (r - rr i) * ∑ i_1 ∈ Finset.range 5, ∑ j ∈ Finset.range 5, (if i_1 = 4 then v r else y i_1 r) * (fun a b => MM l i (i + 1) a b) i_1 j * if j = 4 then v r else y j r) = (rr (i + 1) - rr i) * (… - (r ^ 2 - rr i ^ 2) * v r ^ 2)
        simp only [MM,hT]; simp only [S,Finset.sum_range_succ,Finset.sum_range_zero,show y 0=u from rfl]; simp; ring
      choose! z D using D
      --> z : ℝ → ℝ;  D : ∀ r ∈ Ioo (rr i) (rr (i + 1)), HasDerivAt G (z r) r ∧ 0 ≤ z r
      obtain ⟨r,m,e⟩ := exists_hasDerivAt_eq_slope G z (sub_pos.1 p) (Continuous.continuousOn (by fun_prop)) fun r m => (D r m).1
      --> r : ℝ;  m : r ∈ Ioo (rr i) (rr (i + 1));  e : z r = (G (rr (i + 1)) - G (rr i)) / (rr (i + 1) - rr i)
      have := (D r m).2
      --> this : 0 ≤ z r
      rw [e,le_div_iff₀ p] at this
      --> this : 0 * (rr (i + 1) - rr i) ≤ G (rr (i + 1)) - G (rr i)
      simp only [G,←S,sub_self,zero_mul,add_zero] at this
      --> this : 0 ≤ E (rr (i + 1)) + ∑ x ∈ Finset.range 4, ∑ x_1 ∈ Finset.range 4, SS l (i + 1) x x_1 * (y x (rr (i + 1)) * y x_1 (rr (i + 1))) - (E (rr i) + ∑ x ∈ Finset.range 4, ∑ x_1 ∈ Finset.range 4, SS l i x x_1 * (y x (rr i) * y x_1 (rr i)))
      linarith [ih (by omega)]
  have a := K NN le_rfl
  --> a : 0 ≤ E (rr NN) + ∑ a ∈ Finset.range 4, ∑ b ∈ Finset.range 4, SS l NN a b * (y a (rr NN) * y b (rr NN))
  have b := (bd l hl).2 fun a => y a 3.55
  --> b : 0 ≤ ∑ i ∈ Finset.range 4, ∑ j ∈ Finset.range 4, y i 3.55 * (fun a b => ↑(if a = b ∧ 0 < a then 1 else 0) - SS l NN a b) i j * y j 3.55
  rw [←drI,intervalIntegral.integral_add (ce.intervalIntegrable _ _) (sti _ _ c2 _ _)]
  --> ⊢ 0 ≤ ((∫ (x : ℝ) in 0..3.55, x ^ 2 * v x ^ 2 + ↑l * (↑l + 1) * u x ^ 2) + ∫ (x : ℝ) in 0..3.55, st (-1 / 4) qq x * u x ^ 2) + …
  change 0≤E 3.55+_
  --> ⊢ 0 ≤ E 3.55 + ∑ k, prim 0 (fun x => ff l x ↑k) u 3.55 ^ 2
  simp [rN,Finset.sum_range_succ,Fin.sum_univ_three,y] at a b ⊢
  --> ⊢ 0 ≤ E 3.55 + (prim 0 (fun x => ff l x 0) u 3.55 ^ 2 + prim 0 (fun x => ff l x 1) u 3.55 ^ 2 + prim 0 (fun x => ff l x 2) u 3.55 ^ 2)
  linarith
def VV (x : Space) := qs ‖x‖/‖x‖^2
lemma sV : Sing VV := sing_of (fun r => qs r/r^2) (by fun_prop) fun R =>
  ((sti (-1/4) qq (continuous_const (y:=1)) 0 R).1.mono_set Ioo_subset_Ioc_self).congr_fun (fun r h => by have := h.1; simp only [qs]; field_simp) measurableSet_Ioo
def Fo (m : Fin 4) (k : Fin 3) (x : Space) := st 0 (ff (an m) · k) ‖x‖/‖x‖^2*Y m (‖x‖⁻¹•x)
lemma Foz (m k) (x : Space) (h : 3.55<‖x‖) : Fo m k x=0 := by simp [Fo,stz _ _ h.le]
lemma bF (m k) : BC (Fo m k) := by
  have c : Continuous fun x : Space => (max ‖x‖ (rr 0))⁻¹ := Continuous.inv₀ (by fun_prop) fun x => (lt_max_of_lt_right (rpos 0)).ne'
  refine (congrArg BC (funext fun x => ?_)).mpr <| (((bcut 3.55 (continuous_const (y:=1))).mul' (g:=fun x => st 0 (ff (an m) · k) ‖x‖) (by fun_prop) ((stb _ _).imp fun _ a x _ => a _)).mulc (c.pow 2)).mulc ((evc (yp m)).comp (c.smul continuous_id)) 
  --> x : Space
  --> ⊢ Fo m k x = cut 3.55 (fun x => 1) x * st 0 (fun x => ff (an m) x ↑k) ‖x‖ * ((fun x => (max ‖x‖ (rr 0))⁻¹) ^ 2) x * (ev (yp m) ∘ ((fun x => (max ‖x‖ (rr 0))⁻¹) • id)) x
  unfold cut; split_ifs with h
  --> h : ‖x‖ ≤ 3.55  ⊢ Fo m k x = (fun x => 1) ‖x‖ * st 0 (fun x => ff (an m) x ↑k) ‖x‖ * … * …
  · by_cases l : ‖x‖<rr 0
    --> l : ‖x‖ < rr 0
    · simp [Fo,st,l]
    --> l : ¬‖x‖ < rr 0
    · simp [Fo,not_lt.1 l,div_eq_mul_inv]
  --> h : ¬‖x‖ ≤ 3.55  ⊢ Fo m k x = 0 * st 0 (fun x => ff (an m) x ↑k) ‖x‖ * … * …
  · simp [Foz m k x (not_le.1 h)]
lemma Fos (m k) {r} (p : 0<r) (w : Sp) : Fo m k (r•w.1)=st 0 (ff (an m) · k) r/r^2*Y m w := by simp [Fo,nsm p,p.ne']
lemma Fn (m k) : ∫ x, Fo m k x^2=nf (an m) k := by
  let g (r) := st 0 (ff (an m) · k) r^2/r^2
  rw [polar (by simpa only [sq] using ((bF m k).mul (bF m k)).int) (R:=3.55) (by norm_num) (fun x h => by simp [Foz m k x h]) 0 g fun r p _ _ => by
    --> r : ℝ;  p : 0 < r;  x✝¹ : r < 3.55;  x✝ : r ≠ 0  ⊢ r ^ 2 * ∫ (w : ↑Sp), Fo m k (r • ↑w) ^ 2 ∂dω = g r
    rw [((YY m m).cm ((st 0 (ff (an m) · k) r/r^2)^2)).eq fun w => by rw [Fos m k p]; ring]; simp [g]; /-> ⊢ r ^ 2 * (st 0 (fun x => ff (an m) x ↑k) r / r ^ 2) ^ 2 = st 0 (fun x => ff (an m) x ↑k) r ^ 2 / r ^ 2 -/ field_simp]
  --> ⊢ ∫ (r : ℝ) in 0..3.55, g r = nf (an m) ↑k
  have c {a b : ℝ} (l : a≤b) (f : ℝ → ℝ) (c : ContinuousOn f (Icc a b)) (e : EqOn f g (Ioo a b)) : IntervalIntegrable g volume a b ∧ ∫ r in a..b, g r=∫ r in a..b, f r := by
    simp only [intervalIntegral.integral_of_le l,integral_Ioc_eq_integral_Ioo]
    --> ⊢ IntervalIntegrable g volume a b ∧ ∫ (r : ℝ) in Ioo a b, g r ∂volume = ∫ (r : ℝ) in Ioo a b, f r ∂volume
    exact ⟨(intervalIntegrable_iff_integrableOn_Ioo_of_le l).2 ((c.integrableOn_Icc.mono_set Ioo_subset_Icc_self).congr_fun e measurableSet_Ioo),(setIntegral_congr_fun measurableSet_Ioo e).symm⟩
  have K (n) (h : n≤NN) : IntervalIntegrable g volume 0 (rr n) ∧ ∫ r in 0..rr n, g r=∑ i ∈ Finset.range n, ff (an m) i k^2*(1/rr i-1/rr (i+1)) := by
    induction n with
    --> h : 0 ≤ NN
    --> ⊢ IntervalIntegrable g volume 0 (rr 0) ∧ ∫ (r : ℝ) in 0..rr 0, g r = ∑ i ∈ Finset.range 0, …
    | zero => simpa using c (rpos 0).le (fun _ => 0) (by fun_prop) fun r h => by simp [g,st,h.2]
    | succ n ih =>
      --> ih : n ≤ NN → IntervalIntegrable g volume 0 (rr n) ∧ ∫ (r : ℝ) in 0..rr n, g r = ∑ i ∈ Finset.range n, ff (an m) i ↑k ^ 2 * (1 / rr i - 1 / rr (i + 1))
      --> h : n + 1 ≤ NN
      --> ⊢ IntervalIntegrable g volume 0 (rr (n + 1)) ∧ ∫ (r : ℝ) in 0..rr (n + 1), g r = ∑ i ∈ Finset.range (n + 1), …
      have l := (rmono (lt_add_one n)).le
      --> l : rr n ≤ rr (n + 1)
      have C : ContinuousOn (fun r => ff (an m) n k^2/r^2) (Icc (rr n) (rr (n+1))) := continuousOn_const.div (by fun_prop) fun r h => pow_ne_zero _ ((rpos n).trans_le h.1).ne'
      have a := ih (by omega)
      --> a : IntervalIntegrable g volume 0 (rr n) ∧ ∫ (r : ℝ) in 0..rr n, g r = ∑ i ∈ Finset.range n, ff (an m) i ↑k ^ 2 * (1 / rr i - 1 / rr (i + 1))
      have b := c l _ C fun r q => by simp only [g,stc _ _ h q.1.le q.2]
      --> b : IntervalIntegrable g volume (rr n) (rr (n + 1)) ∧ ∫ (r : ℝ) in rr n..rr (n + 1), g r = ∫ (r : ℝ) in rr n..rr (n + 1), ff (an m) n ↑k ^ 2 / r ^ 2
      refine ⟨a.1.trans b.1,?_⟩
      --> ⊢ ∫ (r : ℝ) in 0..rr (n + 1), g r = ∑ i ∈ Finset.range (n + 1), ff (an m) i ↑k ^ 2 * (1 / rr i - 1 / rr (i + 1))
      rw [←intervalIntegral.integral_add_adjacent_intervals a.1 b.1,a.2,b.2,Finset.sum_range_succ,intervalIntegral.integral_eq_sub_of_hasDerivAt (fun r q => ((hasDerivAt_inv ((rpos n).trans_le (uIcc_of_le l ▸ q).1).ne').const_mul (-ff (an m) n k^2)).congr_deriv (by ring)) (C.intervalIntegrable_of_Icc l)]; /-> ⊢ ∑ i ∈ Finset.range n, … + (-ff (an m) n ↑k ^ 2 * (rr (n + 1))⁻¹ - -ff (an m) n ↑k ^ 2 * (rr n)⁻¹) = ∑ x ∈ Finset.range n, ff (an m) x ↑k ^ 2 * (1 / rr x - 1 / rr (x + 1)) + ff (an m) n ↑k ^ 2 * (1 / rr n - 1 / rr (n + 1)) -/ ring
  rw [←rN]; /-> ⊢ ∫ (r : ℝ) in 0..rr NN, g r = nf (an m) ↑k -/ exact (K NN le_rfl).2
def gr (u : Space → ℝ) (x) := ∑ k, fderiv ℝ u x (ee k)^2
lemma grs (u r) (w : Sp) : r^2*gr u (r•w.1)=r^2*fderiv ℝ u (r•w.1) w^2+∑ k, (r*fderiv ℝ u (r•w.1) (ax k w))^2 := by
  unfold gr; generalize fderiv ℝ u _=L
  --> L : Space →L[ℝ] ℝ  ⊢ r ^ 2 * ∑ k, L (ee k) ^ 2 = r ^ 2 * L ↑w ^ 2 + ∑ k, (r * L (ax k ↑w)) ^ 2
  have e : w.1=∑ k, w.1 k•ee k := by ext i; /-> i : Fin 3  ⊢ (↑w).ofLp i = (∑ k, (↑w).ofLp k • ee k).ofLp i -/ fin_cases i <;> simp [ee,Fin.sum_univ_three]
  rw [congrArg L e]; simp [ax,Fin.sum_univ_three]
  --> ⊢ r ^ 2 * (L (ee 0) ^ 2 + L (ee 1) ^ 2 + L (ee 2) ^ 2) = r ^ 2 * ((↑w).ofLp 0 * L (ee 0) + (↑w).ofLp 1 * L (ee 1) + (↑w).ofLp 2 * L (ee 2)) ^ 2 + ((r * ((↑w).ofLp 1 * L (ee 2) - (↑w).ofLp 2 * L (ee 1))) ^ 2 + (r * ((↑w).ofLp 2 * L (ee 0) - (↑w).ofLp 0 * L (ee 2))) ^ 2 + (r * ((↑w).ofLp 0 * L (ee 1) - (↑w).ofLp 1 * L (ee 0))) ^ 2)
  linear_combination (-r^2*(L (ee 0)^2+L (ee 1)^2+L (ee 2)^2))*s1 w
abbrev chi := cut 3.55 fun _ => 1
lemma bchi : BC chi := bcut _ continuous_const
lemma ball1 (F : Facts) {u} (h : Sm u) (b : BC u) : 0≤(∫ x, chi x*gr u x+VV x*(u x*u x))+∑ m, ∑ k, (∫ x, Fo m k x*u x)^2 := by
  have cu := h.continuous
  --> cu : Continuous u
  have cd := h.cd
  --> cd : Continuous (fderiv ℝ u)
  let U (r : ℝ) (w : Sp) := u (r•w.1)
  let V (r : ℝ) (w : Sp) := fderiv ℝ u (r•w.1) w
  have dU (r w) : HasDerivAt (U · w) (V r w) r := (h.d _).comp_hasDerivAt r (by simpa using (hasDerivAt_id' r).smul_const w.1)
  let c (m r) := ∫ w, U r w*Y m w ∂dω
  let e (m r) := ∫ w, V r w*Y m w ∂dω
  have cc (m) : Continuous (c m) := scont (by unfold Function.uncurry U; /-> m : Fin 4  ⊢ Continuous fun a => (fun r w => u (r • ↑w) * Y m ↑w) a.1 a.2 -/ fun_prop)
  have ce (m) : Continuous (e m) := scont (by unfold Function.uncurry V; /-> m : Fin 4  ⊢ Continuous fun a => (fun r w => (fderiv ℝ u (r • ↑w)) ↑w * Y m ↑w) a.1 a.2 -/ fun_prop)
  have dc (m r) : HasDerivAt (c m) (e m r) r := sder (by fun_prop) (by unfold Function.uncurry V; fun_prop) (fun r w => (dU r w).mul_const (Y m w)) r
  have P (m k) : ∫ x, Fo m k x*u x=prim 0 (ff (an m) · k) (c m) 3.55 := polar ((bF m k).mul b).int (by norm_num) (fun x l => by simp [Foz m k x l]) 0 _ fun r p _ _ => by
    --> m : Fin 4;  k : Fin 3;  r : ℝ;  p : 0 < r;  x✝¹ : r < 3.55;  x✝ : r ≠ 0
    --> ⊢ r ^ 2 * ∫ (w : ↑Sp), Fo m k (r • ↑w) * u (r • ↑w) ∂dω = st 0 (fun x => ff (an m) x ↑k) r * c m r
    simp only [Fos m k p,mul_assoc,integral_const_mul,c,U,mul_comm (Y m _)]; /-> ⊢ r ^ 2 * (st 0 (fun x => ff (an m) x ↑k) r / r ^ 2 * ∫ (a : ↑Sp), u (r • ↑a) * Y m ↑a ∂dω) = st 0 (fun x => ff (an m) x ↑k) r * ∫ (w : ↑Sp), u (r • ↑w) * Y m ↑w ∂dω -/ field_simp
  let W (r w) := U r w-∑ m, c m r*Y m w
  let Z (r w) := V r w-∑ m, e m r*Y m w
  let G (r w) := r^2*Z r w^2+6*W r w^2+qs r*W r w^2
  have I : Integrable (Function.uncurry G) (dr.prod dω) := by
    have k {f : ℝ×Sp → ℝ} (c : Continuous f) : Integrable f (dr.prod dω) := by
      rw [dr,Measure.restrict_prod_eq_prod_univ]
      --> ⊢ Integrable f ((volume.prod dω).restrict (Ioc 0 3.55 ×ˢ univ))
      exact (c.continuousOn.integrableOn_compact (isCompact_Icc.prod isCompact_univ)).mono_set (prod_mono Ioc_subset_Icc_self le_rfl)
    obtain ⟨C,l⟩ := stb (-1/4) qq
    --> C : ℝ;  l : ∀ (r : ℝ), |st (-1 / 4) qq r| ≤ C
    exact (k (f:=fun p => p.1^2*Z p.1 p.2^2+6*W p.1 p.2^2) (by unfold Z W U V; fun_prop)).add ((k (f:=fun p => W p.1 p.2^2) (by unfold W U; fun_prop)).bdd_mul ((stm (-1/4) qq).comp measurable_fst).aestronglyMeasurable (.of_forall fun p => l p.1))
  have G0 : 0≤∫ r, ∫ w, G r w ∂dω ∂dr := by
    rw [integral_integral_swap I]; refine integral_nonneg fun w => ?_
    --> w : ↑Sp  ⊢ 0 w ≤ ∫ (x : ℝ), G x w ∂dr
    have := radial F (l:=2) (by simp) (u:=(W · w)) (v:=(Z · w)) (fun r => (dU r w).sub (.fun_sum fun m _ => (dc m r).mul_const _)) (by unfold Z V; /-> ⊢ Continuous fun x => (fderiv ℝ u (x • ↑w)) ↑w - ∑ m, e m x * Y m ↑w -/ fun_prop)
    --> this : 0 ≤ ∫ (r : ℝ), r ^ 2 * Z r w ^ 2 + ↑2 * (↑2 + 1) * W r w ^ 2 + qs r * W r w ^ 2 ∂dr + ∑ k, prim 0 (fun x => ff 2 x ↑k) (fun x => W x w) 3.55 ^ 2
    simpa [prim,ff,st,G,show (2:ℝ)*(2+1)=6 by norm_num] using this
  have R := Finset.sum_nonneg (s:=Finset.univ) fun m _ => radial F (l:=an m) (by unfold an; split_ifs <;> simp) (dc m) (ce m)
  --> R : 0 ≤ ∑ i, (∫ (r : ℝ), r ^ 2 * e i r ^ 2 + ↑(an i) * (↑(an i) + 1) * c i r ^ 2 + qs r * c i r ^ 2 ∂dr + ∑ k, prim 0 (fun x => ff (an i) x ↑k) (c i) 3.55 ^ 2)
  have cg : Continuous (gr u) := by unfold gr; /-> ⊢ Continuous fun x => ∑ k, (fderiv ℝ u x) (ee k) ^ 2 -/ fun_prop
  have J {f g : ℝ → ℝ} (a : Continuous f) (b : Continuous g) : Integrable (fun r => f r+qs r*g r) dr := (a.intervalIntegrable 0 3.55).1.add (sti _ _ b 0 3.55).1
  have c1 : Continuous fun r : ℝ => ∫ w, r^2*gr u (r•w.1) ∂dω := scont (by unfold Function.uncurry; /-> ⊢ Continuous fun a => (fun r w => r ^ 2 * gr u (r • ↑w)) a.1 a.2 -/ fun_prop)
  have c2 : Continuous fun r => ∫ w, U r w^2 ∂dω := scont (by unfold Function.uncurry U; /-> ⊢ Continuous fun a => (fun r w => u (r • ↑w) ^ 2) a.1 a.2 -/ fun_prop)
  rw [polar (F:=fun x => chi x*gr u x+VV x*(u x*u x)) ((bchi.mulc cg).int.add (sV.one (b.mul b))) (R:=3.55) (by norm_num) (fun x l => by simp [cut,l.not_ge,VV,stz _ _ l.le]) 0 (fun r => (∫ w, r^2*gr u (r•w.1) ∂dω)+qs r*∫ w, U r w^2 ∂dω) fun r p q _ => by
    --> r : ℝ;  p : 0 < r;  q : r < 3.55;  x✝ : r ≠ 0
    --> ⊢ r ^ 2 * ∫ (w : ↑Sp), chi (r • ↑w) * gr u (r • ↑w) + VV (r • ↑w) * (u (r • ↑w) * u (r • ↑w)) ∂dω = ∫ (w : ↑Sp), r ^ 2 * gr u (r • ↑w) ∂dω + qs r * ∫ (w : ↑Sp), U r w ^ 2 ∂dω
    rw [←integral_const_mul]
    --> ⊢ ∫ (a : ↑Sp), r ^ 2 * (chi (r • ↑a) * gr u (r • ↑a) + VV (r • ↑a) * (u (r • ↑a) * u (r • ↑a))) ∂dω = …
    exact ((sH fun w => r^2*gr u (r•w.1)).add ((sH fun w => U r w^2).cm _)).eq fun w => by simp [cut,VV,nsm p,q.le,U]; field_simp,drI]
  --> ⊢ 0 ≤ ∫ (r : ℝ), ∫ (w : ↑Sp), r ^ 2 * gr u (r • ↑w) ∂dω + qs r * ∫ (w : ↑Sp), U r w ^ 2 ∂dω ∂dr + …
  have := ((HI.sum fun m => hi (J (f:=fun r => r^2*e m r^2+an m*(an m+1)*c m r^2) (g:=fun r => c m r^2) (by fun_prop) (by fun_prop))).add (hi I.integral_prod_left)).le (hi (J c1 c2)) (.of_forall fun r => by
    --> r : ℝ
    --> ⊢ ∑ i, (r ^ 2 * e i r ^ 2 + ↑(an i) * (↑(an i) + 1) * c i r ^ 2 + qs r * c i r ^ 2) + ∫ (y : ↑Sp), Function.uncurry G (r, y) ∂dω ≤ …
    have g := gap (u:=fun x => u (r•x)) (h.comp (by fun_prop))
    --> g : ∑ m, ↑(an m) * (↑(an m) + 1) * (∫ (w : ↑Sp), u (r • ↑w) * Y m ↑w ∂dω) ^ 2 + 6 * (∫ (w : ↑Sp), u (r • ↑w) ^ 2 ∂dω - ∑ m, (∫ (w : ↑Sp), u (r • ↑w) * Y m ↑w ∂dω) ^ 2) ≤ ∫ (w : ↑Sp), ∑ k, Dk k (fun x => u (r • x)) ↑w ^ 2 ∂dω
    have D (k x) : Dk k (fun x => u (r•x)) x=r*fderiv ℝ u (r•x) (ax k x) := by simp [Dk,fderiv_comp_smul]
    simp only [D] at g
    --> g : … ≤ ∫ (w : ↑Sp), ∑ x, (r * (fderiv ℝ u (r • ↑w)) (ax x ↑w)) ^ 2 ∂dω
    change (∑ m, an m*(an m+1)*c m r^2)+6*((∫ w, U r w^2 ∂dω)-∑ m, c m r^2)≤_ at g
    --> g : ∑ m, ↑(an m) * (↑(an m) + 1) * c m r ^ 2 + 6 * (∫ (w : ↑Sp), U r w ^ 2 ∂dω - ∑ m, c m r ^ 2) ≤ …
    have a : ∫ w, W r w^2 ∂dω=_-∑ m, c m r^2 := pyth (u:=U r) (by fun_prop)
    --> a : ∫ (w : ↑Sp), W r w ^ 2 ∂dω = ∫ (w : ↑Sp), U r w ^ 2 ∂dω - ∑ m, c m r ^ 2
    have b : ∫ w, Z r w^2 ∂dω=_-∑ m, e m r^2 := pyth (u:=V r) (by fun_prop)
    --> b : ∫ (w : ↑Sp), Z r w ^ 2 ∂dω = ∫ (w : ↑Sp), V r w ^ 2 ∂dω - ∑ m, e m r ^ 2
    have w := sH (fun w => W r w^2) (by unfold W; /-> ⊢ Continuous fun w => (U r w - ∑ m, c m r * Y m ↑w) ^ 2 -/ fun_prop)
    --> w : HI dω (fun w => W r w ^ 2) (∫ (w : ↑Sp), W r w ^ 2 ∂dω)
    simp only [Function.uncurry,G]
    --> ⊢ … + ∫ (y : ↑Sp), r ^ 2 * Z r y ^ 2 + 6 * W r y ^ 2 + qs r * W r y ^ 2 ∂dω ≤ …
    rw [((((sH (fun w => Z r w^2) (by unfold Z; fun_prop)).cm _).add (w.cm 6)).add (w.cm _)).2,a,b,(((sH fun w => V r w^2).cm (r^2)).add (sH (fun w => ∑ k, (r*fderiv ℝ u (r•w.1) (ax k w))^2) (by unfold ax; fun_prop))).eq (grs u r)]
    --> ⊢ … + (r ^ 2 * (∫ (w : ↑Sp), V r w ^ 2 ∂dω - ∑ m, e m r ^ 2) + 6 * (∫ (w : ↑Sp), U r w ^ 2 ∂dω - ∑ m, c m r ^ 2) + qs r * (∫ (w : ↑Sp), U r w ^ 2 ∂dω - ∑ m, c m r ^ 2)) ≤ r ^ 2 * ∫ (w : ↑Sp), V r w ^ 2 ∂dω + ∫ (w : ↑Sp), ∑ k, (r * (fderiv ℝ u (r • ↑w)) (ax k ↑w)) ^ 2 ∂dω + qs r * ∫ (w : ↑Sp), U r w ^ 2 ∂dω
    simp only [Fin.sum_univ_four] at g ⊢; /-> g : ↑(an 0) * (↑(an 0) + 1) * c 0 r ^ 2 + ↑(an 1) * (↑(an 1) + 1) * c 1 r ^ 2 + ↑(an 2) * (↑(an 2) + 1) * c 2 r ^ 2 + ↑(an 3) * (↑(an 3) + 1) * c 3 r ^ 2 + 6 * (∫ (w : ↑Sp), U r w ^ 2 ∂dω - (c 0 r ^ 2 + c 1 r ^ 2 + c 2 r ^ 2 + c 3 r ^ 2)) ≤ …  ⊢ (long) -/ linarith only [g])
  --> this : ∑ i, ∫ (x : ℝ), x ^ 2 * e i x ^ 2 + ↑(an i) * (↑(an i) + 1) * c i x ^ 2 + qs x * c i x ^ 2 ∂dr + ∫ (x : ℝ), ∫ (y : ↑Sp), Function.uncurry G (x, y) ∂dω ∂dr ≤ ∫ (x : ℝ), ∫ (w : ↑Sp), x ^ 2 * gr u (x • ↑w) ∂dω + qs x * ∫ (w : ↑Sp), U x w ^ 2 ∂dω ∂dr
  simp only [P]; rw [Finset.sum_add_distrib] at R
  --> R : 0 ≤ ∑ x, ∫ (r : ℝ), r ^ 2 * e x r ^ 2 + ↑(an x) * (↑(an x) + 1) * c x r ^ 2 + qs r * c x r ^ 2 ∂dr + ∑ x, ∑ k, prim 0 (fun x_1 => ff (an x) x_1 ↑k) (c x) 3.55 ^ 2
  --> ⊢ 0 ≤ … + ∑ x, ∑ x_1, prim 0 (fun x_2 => ff (an x) x_2 ↑x_1) (c x) 3.55 ^ 2
  simp only [Function.uncurry] at this; /-> this : … + ∫ (x : ℝ), ∫ (y : ↑Sp), G x y ∂dω ∂dr ≤ … -/ linarith only [this,R,G0]
lemma oneb (F : Facts) {u} (h : Sm u) (b : BC u) : 0≤(∫ x, gr u x)+∑ A, ((∫ x, VV (x-XX A)*(u x*u x))+∑ m, ∑ k, (∫ x, Fo m k (x-XX A)*u x)^2) := by
  have g : BC (gr u) := BC.sum _ fun k => by
    --> k : Fin 3  ⊢ BC fun x => (fderiv ℝ u x) (ee k) ^ 2
    have := BC.of (h.cd.clm_apply (continuous_const (y:=ee k))) (b.c.fderiv_apply ℝ _)
    --> this : BC fun x => (fderiv ℝ u x) (ee k)
    simpa only [sq] using this.mul this
  have I (A) := ((bchi.sh (XX A)).mul g).int
  --> I : ∀ (A : Fin 13), Integrable (fun x => chi (x - XX A) * gr u x) volume
  have L := (HI.sum fun A => hi (I A)).le (hi g.int) (.of_forall fun x => by
    --> x : Space  ⊢ ∑ i, chi (x - XX i) * gr u x ≤ gr u x
    rw [←Finset.sum_mul]; refine mul_le_of_le_one_left (by unfold gr; positivity) ?_
    --> ⊢ ∑ i, chi (x - XX i) ≤ 1
    simp only [cut,Finset.sum_boole,Nat.cast_le_one,Finset.card_le_one,Finset.mem_filter]
    --> ⊢ ∀ (a : Fin 13), a ∈ Finset.univ ∧ ‖x - XX a‖ ≤ 3.55 → ∀ (b : Fin 13), b ∈ Finset.univ ∧ ‖x - XX b‖ ≤ 3.55 → a = b
    intro A a B b; by_contra n; /-> A : Fin 13;  a : A ∈ Finset.univ ∧ ‖x - XX A‖ ≤ 3.55;  B : Fin 13;  b : B ∈ Finset.univ ∧ ‖x - XX B‖ ≤ 3.55;  n : ¬A = B  ⊢ False -/ linarith [far' n x,a.2,b.2])
  --> L : ∑ i, ∫ (x : Space), chi (x - XX i) * gr u x ≤ ∫ (x : Space), gr u x
  refine le_trans ?_ (add_le_add L le_rfl)
  --> ⊢ 0 ≤ (∑ i, ∫ (x : Space), chi (x - XX i) * gr u x) + …
  rw [←Finset.sum_add_distrib]; refine Finset.sum_nonneg fun A _ => ?_
  --> A : Fin 13;  x✝ : A ∈ Finset.univ  ⊢ 0 ≤ (∫ (x : Space), chi (x - XX A) * gr u x) + …
  rw [←add_assoc,←integral_add (I A) (sV.sh (b.mul b) _)]
  --> ⊢ 0 ≤ (∫ (a : Space), chi (a - XX A) * gr u a + VV (a - XX A) * (u a * u a)) + …
  refine (ball1 F (u:=fun x => u (x+XX A)) (h.comp (by fun_prop)) (by simpa using b.sh (-XX A))).trans_eq (congrArg₂ _ ?_ ?_)
  --> ⊢ ∫ (x : Space), chi x * gr (fun x => u (x + XX A)) x + VV x * (u (x + XX A) * u (x + XX A)) = ∫ (a : Space), …
  · rw [←integral_sub_right_eq_self _ (XX A)]; /-> ⊢ ∫ (x : Space), chi (x - XX A) * gr (fun x => u (x + XX A)) (x - XX A) + VV (x - XX A) * (u (x - XX A + XX A) * u (x - XX A + XX A)) ∂volume = … -/ simp only [gr,fderiv_comp_add_right,sub_add_cancel]
  --> ⊢ ∑ m, ∑ k, (∫ (x : Space), Fo m k x * u (x + XX A)) ^ 2 = …
  · sc m; sc k; rw [←integral_sub_right_eq_self _ (XX A)]; /-> m : Fin 4;  x✝¹ : m ∈ Finset.univ;  k : Fin 3;  x✝ : k ∈ Finset.univ  ⊢ (∫ (x : Space), Fo m k (x - XX A) * u (x - XX A + XX A) ∂volume) ^ 2 = … -/ simp only [sub_add_cancel]
lemma point (F : Facts) (x : Space) : ∃ a>0, mu+1/2*∑ A, VV (x-XX A)≤(∑ A, (DC (fun y => Bl a (y-x)) (fun y => sig (y-XX A))-18*‖x-XX A‖⁻¹))-0.6/a := by
  obtain ⟨-,-,-,-,⟨q,-,s,m⟩,⟨r0,v0⟩,-,-,cl,-⟩ := id F
  --> q : 18 ≤ QQ;  s : Rs < 3.55;  m : mu ≤ -0.6 / (3.55 - Rs);  r0 : rr 0 ≤ 1e-3
  --> v0 : 0 ≤ vv 0.1 (rr 0 / 2) (rr 0 / 2)
  --> cl : ∀ i < NN, 0 < aa i ∧ aa i + Rs + rr (i + 1) ≤ 7.1 ∧ qq i ≤ mn (rr i) (rr (i + 1)) (vv (aa i) ((rr i + rr (i + 1)) / 2) ((rr (i + 1) - rr i) / 2))
  let T (a A) := DC (fun y => Bl a (y-x)) (fun y => sig (y-XX A))-18*‖x-XX A‖⁻¹-1/2*VV (x-XX A)
  suffices ∃ a>0, mu+0.6/a≤∑ A, T a A by
    --> this : ∃ a > 0, mu + 0.6 / a ≤ ∑ A, T a A
    obtain ⟨a,p,h⟩ := this
    --> a : ℝ;  p : a > 0;  h : mu + 0.6 / a ≤ ∑ A, T a A
    refine ⟨a,p,?_⟩; simp only [T,Finset.sum_sub_distrib,←Finset.mul_sum] at h ⊢; /-> h : mu + 0.6 / a ≤ (∑ x_1, DC (fun y => Bl a (y - x)) fun y => sig (y - XX x_1)) - 18 * ∑ i, ‖x - XX i‖⁻¹ - 1 / 2 * ∑ i, VV (x - XX i)  ⊢ mu + 1 / 2 * ∑ A, VV (x - XX A) ≤ (∑ x_1, DC (fun y => Bl a (y - x)) fun y => sig (y - XX x_1)) - 18 * ∑ i, ‖x - XX i‖⁻¹ - 0.6 / a -/ linarith
  have O {a A} (p : 0<a) (l : a+Rs≤‖x-XX A‖) (k : 3.55≤‖x-XX A‖) : 0≤T a A := by
    simp [T,Dsep (nB p) (nsig F) l,VV,stz _ _ k]; /-> ⊢ 18 * ‖x - XX A‖⁻¹ ≤ QQ * ‖x - XX A‖⁻¹ -/ gcongr
  by_cases! h : ∀ A, 3.55≤‖x-XX A‖
  --> h : ∀ (A : Fin 13), 3.55 ≤ ‖x - XX A‖
  · exact ⟨3.55-Rs,sub_pos.2 s,le_trans (by rw [neg_div] at m; linarith) (Finset.sum_nonneg fun A _ => O (sub_pos.2 s) (by linarith [h A]) (h A))⟩
  --> h : ∃ A, ‖x - XX A‖ < 3.55
  obtain ⟨A,h⟩ := h
  --> A : Fin 13;  h : ‖x - XX A‖ < 3.55
  suffices ∃ a>0, a+Rs+‖x-XX A‖≤7.1 ∧ mu+0.6/a≤T a A by
    --> this : ∃ a > 0, a + Rs + ‖x - XX A‖ ≤ 7.1 ∧ mu + 0.6 / a ≤ T a A
    obtain ⟨a,p,l,k⟩ := this
    --> a : ℝ;  p : a > 0;  l : a + Rs + ‖x - XX A‖ ≤ 7.1;  k : mu + 0.6 / a ≤ T a A
    refine ⟨a,p,?_⟩; rw [←Finset.add_sum_erase _ _ (Finset.mem_univ A)]
    --> ⊢ mu + 0.6 / a ≤ T a A + ∑ x ∈ Finset.univ.erase A, T a x
    refine le_add_of_le_of_nonneg k (Finset.sum_nonneg fun B b => ?_)
    --> B : Fin 13;  b : B ∈ Finset.univ.erase A  ⊢ 0 ≤ T a B
    have := far' (Finset.ne_of_mem_erase b) x
    --> this : 7.1 < ‖x - XX B‖ + ‖x - XX A‖
    exact O p (by linarith) (by linarith)
  have D := fun a d e h => @Dbs F a d e h x (XX A)
  --> D : ∀ (a d e : ℝ), 0 < a → 0 < d → |‖x - XX A‖ - d| ≤ e → vv a d e ≤ (DC (fun x_1 => Bl a (x_1 - x)) fun x => sig (x - XX A)) - 0.6 / a - mu
  have z := norm_nonneg (x-XX A)
  --> z : 0 ≤ ‖x - XX A‖
  simp only [T,VV]; clear O T
  --> ⊢ ∃ a > 0, a + Rs + ‖x - XX A‖ ≤ 7.1 ∧ mu + 0.6 / a ≤ (DC (fun y => Bl a (y - x)) fun y => sig (y - XX A)) - 18 * ‖x - XX A‖⁻¹ - 1 / 2 * (qs ‖x - XX A‖ / ‖x - XX A‖ ^ 2)
  generalize ‖x-XX A‖=r at *
  --> r : ℝ;  h : r < 3.55;  D : ∀ (a d e : ℝ), 0 < a → 0 < d → |r - d| ≤ e → …;  z : 0 ≤ r
  --> ⊢ ∃ a > 0, a + Rs + r ≤ 7.1 ∧ mu + 0.6 / a ≤ … - 18 * r⁻¹ - 1 / 2 * (qs r / r ^ 2)
  by_cases l : r<rr 0
  --> l : r < rr 0
  · refine ⟨0.1,by norm_num,by linarith,?_⟩
    --> ⊢ mu + 0.6 / 0.1 ≤ (DC (fun y => Bl 0.1 (y - x)) fun y => sig (y - XX A)) - 18 * r⁻¹ - 1 / 2 * (qs r / r ^ 2)
    have := D 0.1 (rr 0/2) (rr 0/2) (by norm_num) (by linarith) (abs_le.2 ⟨by linarith,by linarith⟩)
    --> this : vv 0.1 (rr 0 / 2) (rr 0 / 2) ≤ (DC (fun x_1 => Bl 0.1 (x_1 - x)) fun x => sig (x - XX A)) - 0.6 / 0.1 - mu
    have : 18*r⁻¹+1/2*(qs r/r^2)≤0 := by
      rcases z.eq_or_lt with e|p
      --> e : 0 = r
      · simp [←e]
      --> p : 0 < r
      simp only [qs,st,if_pos l]; field_simp; /-> ⊢ 18 * r * 2 * 4 + -1 ≤ r ^ 2 * 2 * 4 * 0 -/ linarith
    linarith
  --> l : ¬r < rr 0
  obtain ⟨i,n,a,b⟩ := cell (not_lt.1 l) NN (rN ▸ h)
  --> i : ℕ;  n : i < NN;  a : rr i ≤ r;  b : r < rr (i + 1)
  obtain ⟨p,u,v⟩ := cl i n
  --> p : 0 < aa i;  u : aa i + Rs + rr (i + 1) ≤ 7.1
  --> v : qq i ≤ mn (rr i) (rr (i + 1)) (vv (aa i) ((rr i + rr (i + 1)) / 2) ((rr (i + 1) - rr i) / 2))
  have rp := rpos i
  --> rp : 0 < rr i
  have r' := rp.trans_le a
  --> r' : 0 < r
  refine ⟨aa i,p,by linarith,?_⟩
  --> ⊢ mu + 0.6 / aa i ≤ (DC (fun y => Bl (aa i) (y - x)) fun y => sig (y - XX A)) - 18 * r⁻¹ - 1 / 2 * (qs r / r ^ 2)
  have := D _ ((rr i+rr (i+1))/2) ((rr (i+1)-rr i)/2) p (by linarith) (abs_le.2 ⟨by linarith,by linarith⟩)
  --> this : vv (aa i) ((rr i + rr (i + 1)) / 2) ((rr (i + 1) - rr i) / 2) ≤ (DC (fun x_1 => Bl (aa i) (x_1 - x)) fun x => sig (x - XX A)) - 0.6 / aa i - mu
  generalize vv (aa i) _ _=w at this v
  --> w : ℝ;  this : w ≤ (DC (fun x_1 => Bl (aa i) (x_1 - x)) fun x => sig (x - XX A)) - 0.6 / aa i - mu
  --> v : qq i ≤ mn (rr i) (rr (i + 1)) w
  have k : min (rr i^2*w) (rr (i+1)^2*w)≤r^2*w := by
    rcases le_total 0 w with k|k
    --> k : 0 ≤ w
    · exact min_le_of_left_le (by gcongr)
    --> k : w ≤ 0
    · exact min_le_of_right_le (mul_le_mul_of_nonpos_right (by gcongr) k)
  have : 18*r⁻¹+1/2*(qs r/r^2)≤w := by rw [qs,stc _ _ n a b]; unfold mn at v; field_simp; /-> v : qq i ≤ 2 * min (rr i ^ 2 * w) (rr (i + 1) ^ 2 * w) - 36 * rr (i + 1)  ⊢ 18 * r * 2 + qq i ≤ r ^ 2 * 2 * w -/ linarith
  linarith
def pd {n} (ψ : Cf n → ℝ) (i k) (x : Cf n) := fderiv ℝ ψ x (Pi.single i (ee k))
lemma ener {n} (u) (ψ : Cf n → ℝ) : (molecule n u nuclei).energy ψ=∫ x, 1/2*(∑ i, ∑ k, pd ψ i k x*pd ψ i k x)+(coulomb nuclei x+nuclearRepulsion nuclei)*(ψ x*ψ x) := by
  unfold Particles.energy; congr 1; ext x; simp only [molecule,kinetic,pd,ee,sq,←Finset.sum_div]; /-> x : Fin n → Space  ⊢ (∑ i, ∑ i_1, (fderiv ℝ ψ x) (Pi.single i (EuclideanSpace.single i_1 1)) * (fderiv ℝ ψ x) (Pi.single i (EuclideanSpace.single i_1 1))) / (2 * 1) + … = 1 / 2 * ∑ i, ∑ k, (fderiv ℝ ψ x) (Pi.single i (EuclideanSpace.single k 1)) * (fderiv ℝ ψ x) (Pi.single i (EuclideanSpace.single k 1)) + (coulomb nuclei x + nuclearRepulsion nuclei) * (ψ x * ψ x) -/ ring
lemma pairI' {n} {G : Cf (n+1) → ℝ} (h : BC G) (i j) : Integrable fun x => ‖x i-x j‖⁻¹*G x := by
  by_cases e : j=i
  --> e : j = i
  · simp [e]
  --> e : ¬j = i
  · exact pairI h i j e
lemma potI {n} {G : Cf (n+1) → ℝ} (h : BC G) : HI volume (fun x => (coulomb nuclei x+nuclearRepulsion nuclei)*G x) (1/2*(∑ i, ∑ j, ∫ x, ‖x i-x j‖⁻¹*G x)-18*(∑ i, ∑ A, ∫ x, ‖x i-XX A‖⁻¹*G x)+162*SN*∫ x, G x) := by
  refine ((((HI.sum fun i => HI.sum fun j => hi (pairI' h i j)).cm (1/2)).sub ((HI.sum fun i => HI.sum fun A => hi (sC.cf h i (XX A))).cm 18)).add ((hi h.int).cm (162*SN))).to (fun x => ?_) rfl
  --> x : Cf (n + 1)
  --> ⊢ … = 1 / 2 * ∑ i, ∑ i_1, ‖x i - x i_1‖⁻¹ * G x - 18 * ∑ i, ∑ i_1, ‖x i - XX i_1‖⁻¹ * G x + 162 * SN * G x
  simp only [coul,rep,←Finset.sum_mul]; /-> ⊢ (1 / 2 * ∑ i, ∑ j, ‖x i - x j‖⁻¹ - 18 * ∑ i, ∑ A, ‖x i - XX A‖⁻¹ + 162 * SN) * G x = 1 / 2 * ((∑ i, ∑ i_1, ‖x i - x i_1‖⁻¹) * G x) - 18 * ((∑ i, ∑ i_1, ‖x i - XX i_1‖⁻¹) * G x) + 162 * SN * G x -/ ring
lemma aene {n} (i j : Fin (n+1)) (h : i≠j) : ∀ᵐ x : Cf (n+1), x i≠x j := …  -- left out, as it's much like another proof
lemma lower (F : Facts) {n u} {ψ : Cf (n+1) → ℝ} (S : (molecule (n+1) u nuclei).IsState ψ) :
    (n+1)*mu-13*DD/2-13*(∑ k ∈ Finset.range 3, (nf 0 k+3*nf 1 k))-0.00001≤(molecule (n+1) u nuclei).energy ψ := by
  obtain ⟨s,c,p,N⟩ := S
  --> s : ContDiff ℝ (↑⊤) ψ;  c : HasCompactSupport ψ;  p : (molecule (n + 1) u nuclei).Allowed ψ
  --> N : ∫ (x : Fin (n + 1) → Space), ψ x ^ 2 = 1
  have s : ContDiff ℝ 1 ψ := s.of_le (by simp)
  have b := BC.of s.continuous c
  --> b : BC ψ
  have N : HI volume (fun x => ψ x^2) 1 := ⟨by simpa only [sq] using (b.mul b).int,N⟩
  have d (i k) : BC (pd ψ i k) := .of ((s.continuous_fderiv (by simp)).clm_apply continuous_const) (c.fderiv_apply ℝ _)
  have T (i) := (BC.sum Finset.univ fun k => (d i k).mul (d i k)).int
  --> T : ∀ (i : Fin (n + 1)), Integrable (fun x => ∑ i_1, pd ψ i i_1 x * pd ψ i i_1 x) volume
  have V (i A) := sV.cf (b.mul b) i (XX A)
  --> V : ∀ (i : Fin (n + 1)) (A : Fin 13), Integrable (fun x => VV (x i - XX A) * (ψ x * ψ x)) volume
  have O (i) := ((slice i (T i)).add (HI.sum fun A => (slice i (V i A)).add (HI.sum fun m => HI.sum fun k => hocc ((bF m k).sh (XX A)) b i))).pos fun z => by
    --> i : Fin (n + 1);  z : Cf n
    --> ⊢ 0 ≤ (∫ (y : Space), ∑ i_1, pd ψ i i_1 (ins i y z) * pd ψ i i_1 (ins i y z)) + ∑ i_1, ((∫ (y : Space), VV (ins i y z i - XX i_1) * (ψ (ins i y z) * ψ (ins i y z))) + ∑ i_2, ∑ i_3, (∫ (y : Space), Fo i_2 i_3 (y - XX i_1) * ψ (ins i y z)) ^ 2)
    have e : (fun y => ψ (ins i y z))=ψ ∘ Function.update (ins i 0 z) i := by ext; /-> x✝ : Space  ⊢ ψ (ins i x✝ z) = (ψ ∘ Function.update (ins i 0 z) i) x✝ -/ simp
    have := oneb F (u:=fun y => ψ (ins i y z)) (e ▸ s.comp (contDiff_update 1 _ i)) (b.sl i z)
    --> this : 0 ≤ (∫ (x : Space), gr (fun y => ψ (ins i y z)) x) + ∑ A, ((∫ (x : Space), VV (x - XX A) * (ψ (ins i x z) * ψ (ins i x z))) + ∑ m, ∑ k, (∫ (x : Space), Fo m k (x - XX A) * ψ (ins i x z)) ^ 2)
    have D (y k) : fderiv ℝ (fun y => ψ (ins i y z)) y (ee k)=pd ψ i k (ins i y z) := by
      rw [e,((s.differentiable (by simp) _).hasFDerivAt.comp y (hasFDerivAt_update (ins i 0 z) y)).fderiv]
      --> ⊢ (fderiv ℝ ψ (Function.update (ins i 0 z) i y) ∘SL ContinuousLinearMap.pi (Pi.single i (ContinuousLinearMap.id ℝ Space))) (ee k) = pd ψ i k (ins i y z)
      simp only [pd,ins2,ContinuousLinearMap.comp_apply]; congr 1; funext j; /-> j : Fin (n + 1)  ⊢ (ContinuousLinearMap.pi (Pi.single i (ContinuousLinearMap.id ℝ Space))) (ee k) j = Pi.single i (ee k) j -/ by_cases h : j=i <;> simp [Pi.single_apply,h]
    simpa only [gr,D,sq,ins0] using this
  --> O : ∀ (i : Fin (n + 1)), 0 ≤ (∫ (x : Cf (n + 1)), ∑ i_1, pd ψ i i_1 x * pd ψ i i_1 x) + ∑ i_1, ((∫ (x : Cf (n + 1)), VV (x i - XX i_1) * (ψ x * ψ x)) + ∑ i_2, ∑ i_3, occ (fun z => Fo i_2 i_3 (z - XX i_1)) ψ i)
  have P := (((HI.sum fun i => HI.sum fun A => hi (V i A)).cm (1/2)).add (N.cm ((n+1)*mu-13*DD/2-0.00001))).le (hi (potI (b.mul b)).1) (by
    --> ⊢ ∀ᵐ (x : Cf (n + 1)), 1 / 2 * ∑ i, ∑ i_1, VV (x i - XX i_1) * (ψ x * ψ x) + ((↑n + 1) * mu - 13 * DD / 2 - 1e-5) * ψ x ^ 2 ≤ (coulomb nuclei x + nuclearRepulsion nuclei) * (ψ x * ψ x)
    have : ∀ᵐ x : Cf (n+1), ∀ i j, i≠j → x i≠x j := by simp only [ae_all_iff]; /-> ⊢ ∀ (i i_1 : Fin (n + 1)), i ≠ i_1 → ∀ᵐ (a : Cf (n + 1)), a i ≠ a i_1 -/ exact aene
    filter_upwards [this] with x h
    --> x : Cf (n + 1);  h : ∀ (i j : Fin (n + 1)), i ≠ j → x i ≠ x j
    choose a p q using fun i => point F (x i)
    --> a : Fin (n + 1) → ℝ;  p : ∀ (i : Fin (n + 1)), a i > 0
    --> q : ∀ (i : Fin (n + 1)), mu + 1 / 2 * ∑ A, VV (x i - XX A) ≤ ∑ A, ((DC (fun y => Bl (a i) (y - x i)) fun y => sig (y - XX A)) - 18 * ‖x i - XX A‖⁻¹) - 0.6 / a i
    have := (Finset.sum_le_sum fun i _ => q i).trans (onsager F x h a p)
    --> this : ∑ i, (mu + 1 / 2 * ∑ A, VV (x i - XX A)) ≤ coulomb nuclei x + nuclearRepulsion nuclei + 13 * DD / 2 + 1e-5
    simp only [Finset.sum_add_distrib,←Finset.mul_sum,Fin.sum_const,nsmul_eq_mul] at this
    --> this : ↑(n + 1) * mu + 1 / 2 * ∑ i, ∑ A, VV (x i - XX A) ≤ …
    push_cast at this; simp only [←Finset.sum_mul]
    --> this : (↑n + 1) * mu + 1 / 2 * ∑ i, ∑ A, VV (x i - XX A) ≤ …
    --> ⊢ 1 / 2 * ((∑ i, ∑ i_1, VV (x i - XX i_1)) * (ψ x * ψ x)) + … ≤ …
    linarith [mul_le_mul_of_nonneg_right this (sq_nonneg (ψ x))])
  --> P : (1 / 2 * ∑ i, ∑ i_1, ∫ (x : Cf (n + 1)), VV (x i - XX i_1) * (ψ x * ψ x)) + ((↑n + 1) * mu - 13 * DD / 2 - 1e-5) * 1 ≤ ∫ (x : Cf (n + 1)), (coulomb nuclei x + nuclearRepulsion nuclei) * (ψ x * ψ x)
  have Q : ∑ i, ∑ A, ∑ m, ∑ k, occ (fun x => Fo m k (x-XX A)) ψ i≤∑ A : Fin 13, ∑ m, ∑ k : Fin 3, 2*nf (an m) k := by
    rw [Finset.sum_comm]; refine Finset.sum_le_sum fun A _ => ?_
    --> A : Fin 13;  x✝ : A ∈ Finset.univ
    --> ⊢ ∑ x, ∑ m, ∑ k, occ (fun x => Fo m k (x - XX A)) ψ x ≤ ∑ m, ∑ k, 2 * nf (an m) ↑k
    rw [Finset.sum_comm]; refine Finset.sum_le_sum fun m _ => ?_
    --> m : Fin 4;  x✝ : m ∈ Finset.univ
    --> ⊢ ∑ x, ∑ k, occ (fun x => Fo m k (x - XX A)) ψ x ≤ ∑ k, 2 * nf (an m) ↑k
    rw [Finset.sum_comm]; refine Finset.sum_le_sum fun k _ => ?_
    --> k : Fin 3;  x✝ : k ∈ Finset.univ  ⊢ ∑ x, occ (fun x => Fo m k (x - XX A)) ψ x ≤ 2 * nf (an m) ↑k
    rw [←Fn,←integral_sub_right_eq_self _ (XX A)]; /-> ⊢ ∑ x, occ (fun x => Fo m k (x - XX A)) ψ x ≤ 2 * ∫ (x : Space), Fo m k (x - XX A) ^ 2 ∂volume -/ exact pauli2 ((bF m k).sh _) b p N
  conv_rhs at Q => simp [Fin.sum_univ_four,Fin.sum_univ_three,an]
  --> Q : … ≤ 13 * (2 * nf 0 0) + 13 * (2 * nf 0 1) + 13 * (2 * nf 0 2) + (13 * (2 * nf 1 0) + 13 * (2 * nf 1 1) + 13 * (2 * nf 1 2)) + (13 * (2 * nf 1 0) + 13 * (2 * nf 1 1) + 13 * (2 * nf 1 2)) + (13 * (2 * nf 1 0) + 13 * (2 * nf 1 1) + 13 * (2 * nf 1 2))
  have O := Finset.sum_nonneg (s:=Finset.univ) fun i _ => O i
  --> O : 0 ≤ ∑ i, (… + …)
  rw [ener,(((HI.sum fun i => hi (T i)).cm (1/2)).add (hi (potI (b.mul b)).1)).2]
  --> ⊢ … ≤ (1 / 2 * ∑ i, ∫ (x : Cf (n + 1)), ∑ i_1, pd ψ i i_1 x * pd ψ i i_1 x) + ∫ (x : Cf (n + 1)), (coulomb nuclei x + nuclearRepulsion nuclei) * (ψ x * ψ x)
  simp only [Finset.sum_add_distrib] at O
  --> O : 0 ≤ (∑ x, ∫ (x_1 : Cf (n + 1)), ∑ i, pd ψ x i x_1 * pd ψ x i x_1) + ((∑ x, ∑ x_1, ∫ (x_2 : Cf (n + 1)), VV (x_2 x - XX x_1) * (ψ x_2 * ψ x_2)) + ∑ x, ∑ x_1, ∑ i, ∑ i_1, occ (fun z => Fo i i_1 (z - XX x_1)) ψ x)
  simp only [Finset.sum_range_succ,Finset.sum_range_zero]; /-> ⊢ (↑n + 1) * mu - 13 * DD / 2 - 13 * (0 + (nf 0 0 + 3 * nf 1 0) + (nf 0 1 + 3 * nf 1 1) + (nf 0 2 + 3 * nf 1 2)) - 1e-5 ≤ … -/ linarith
open Numerics
section
variable {n : ℕ}
open Equiv
def wt (s : Fin n → Fin 2) (σ : Perm (Fin n)) : ℝ := if ∀ i, s (σ i)=s i then ((Perm.sign σ : ℤ):ℝ) else 0
lemma wts {s : Fin n → Fin 2} {σ} (h : wt s σ≠0) : ∀ i, s (σ i)=s i := by by_contra k; exact h (if_neg k)
lemma wtw {s : Fin n → Fin 2} {i j} (h : i≠j) (e : s i=s j) (σ) : wt s (σ*swap i j)= -wt s σ := by
  have k (a) : s (swap i j a)=s a := by rw [swap_apply_def]; grind
  have : (∀ a, s ((σ*swap i j) a)=s a) ↔ ∀ a, s (σ a)=s a := ⟨fun h a => by simpa [k] using h (swap i j a),fun h a => by simp [h,k]⟩
  simp only [wt,this]; split_ifs <;> simp [h]
def Sl (s : Fin n → Fin 2) (φ : Fin n → Space → ℝ) (x : Cf n) := ∑ σ, wt s σ*∏ k, φ (σ k) (x k)
def Sg (s : Fin n → Fin 2) (φ g : Fin n → Space → ℝ) (i : Fin n) (x : Cf n) := ∑ σ, wt s σ*(g (σ i) (x i)*∏ k ∈ Finset.univ.erase i, φ (σ k) (x k))
lemma Sgl (s : Fin n → Fin 2) (φ i) : Sg s φ φ i=Sl s φ := by
  ext x; unfold Sg Sl; sc σ; /-> x : Cf n;  σ : Perm (Fin n);  x✝ : σ ∈ Finset.univ  ⊢ wt s σ * (φ (σ i) (x i) * ∏ k ∈ Finset.univ.erase i, φ (σ k) (x k)) = wt s σ * ∏ k, φ (σ k) (x k) -/ rw [Finset.mul_prod_erase _ (fun k => φ (σ k) (x k)) (Finset.mem_univ i)]
lemma Slp {s : Fin n → Fin 2} {i j} (h : i≠j) (e : s i=s j) (φ) (x : Cf n) : Sl s φ (x ∘ swap i j)= -Sl s φ x := by
  unfold Sl; rw [←Equiv.sum_comp (Equiv.mulRight (swap i j)),←Finset.sum_neg_distrib]; sc σ
  --> σ : Perm (Fin n);  x✝ : σ ∈ Finset.univ
  --> ⊢ wt s ((Equiv.mulRight (swap i j)) σ) * ∏ k, φ (((Equiv.mulRight (swap i j)) σ) k) ((x ∘ ⇑(swap i j)) k) = -(wt s σ * ∏ k, φ (σ k) (x k))
  rw [←Equiv.prod_comp (swap i j) fun k => φ (σ k) (x k)]; /-> ⊢ … = -(wt s σ * ∏ i_1, φ (σ ((swap i j) i_1)) (x ((swap i j) i_1))) -/ simp [wtw h e]
lemma bprod {f : Fin n → Space → ℝ} (h : ∀ i, BC (f i)) : BC fun x : Cf n => ∏ k, f k (x k) := by
  choose C c using fun i => (h i).b
  --> C : Fin n → ℝ;  c : ∀ (i : Fin n) (x : Space), |f i x| ≤ C i
  refine ⟨Finset.measurable_prod _ fun i _ => (h i).m.comp (measurable_pi_apply i),⟨∏ k, C k,fun x => by rw [Finset.abs_prod]; gcongr; exact c _ _⟩,.intro (isCompact_univ_pi fun i => (h i).c.isCompact) fun x k => ?_⟩
  --> x : Cf n;  k : x ∉ univ.pi fun i => tsupport (f i)  ⊢ ∏ k, f k (x k) = 0
  by_contra z; /-> z : ¬∏ k, f k (x k) = 0  ⊢ False -/ exact k fun i _ => subset_tsupport _ (Finset.prod_ne_zero_iff.1 z i (by simp))
lemma pif (h : Space → ℝ) (f : Fin n → Space → ℝ) (i) (L : Fin n → (Space → ℝ) → ℝ) : ∏ k, L k (if k=i then h else f k)=L i h*∏ k ∈ Finset.univ.erase i, L k (f k) := by
  rw [←Finset.mul_prod_erase _ _ (Finset.mem_univ i),if_pos rfl]; congr 1
  --> ⊢ ∏ x ∈ Finset.univ.erase i, L x (if x = i then h else f x) = ∏ k ∈ Finset.univ.erase i, L k (f k)
  exact Finset.prod_congr rfl fun k m => by rw [if_neg (Finset.ne_of_mem_erase m)]
lemma prod1 (h : Space → ℝ) (f : Fin n → Space → ℝ) (i) : ∫ x : Cf n, h (x i)*∏ k ∈ Finset.univ.erase i, f k (x k)=(∫ y, h y)*∏ k ∈ Finset.univ.erase i, ∫ y, f k y := by
  rw [←pif h f i fun _ f => ∫ y, f y,←integral_fintype_prod_volume_eq_prod]; congr 1; ext x; /-> x : Cf n  ⊢ h (x i) * ∏ k ∈ Finset.univ.erase i, f k (x k) = ∏ i_1, (if i_1 = i then h else f i_1) (x i_1) -/ exact (pif h f i fun k f => f (x k)).symm
lemma bprod1 {h : Space → ℝ} {f : Fin n → Space → ℝ} (a : BC h) (b : ∀ i, BC (f i)) (i) : BC fun x : Cf n => h (x i)*∏ k ∈ Finset.univ.erase i, f k (x k) :=
  (congrArg BC (funext fun x : Cf n => pif h f i fun k f => f (x k))).mp (bprod fun k => by split_ifs; /-> h✝ : k = i  ⊢ BC h -/ exacts [a,b k])
lemma sqs {ι : Type} [Fintype ι] (w : ι → ℝ) (P : ι → Cf n → ℝ) (V : Cf n → ℝ) (h : ∀ a b, Integrable fun x => V x*(P a x*P b x)) :
    ∫ x, V x*((∑ a, w a*P a x)*∑ a, w a*P a x)=∑ a, w a*∑ b, w b*∫ x, V x*(P a x*P b x) :=
  (HI.sum fun a => (HI.sum fun b => (hi (h a b)).cm (w b)).cm (w a)).eq fun x => by rw [Finset.sum_mul_sum]; simp only [Finset.mul_sum]; sc a; sc b; /-> a : ι;  x✝¹ : a ∈ Finset.univ;  b : ι;  x✝ : b ∈ Finset.univ  ⊢ V x * (w a * P a x * (w b * P b x)) = w a * (w b * (V x * (P a x * P b x))) -/ ring
lemma perm2 {σ τ : Perm (Fin n)} {i j} (h : ∀ k, k≠i → k≠j → σ k=τ k) : τ=σ ∨ τ=σ*swap i j := …  -- left out, as it's proved elsewhere
structure ON (s : Fin n → Fin 2) (φ : Fin n → Space → ℝ) : Prop where (b : ∀ i, BC (φ i)) (o : ∀ i j, s i=s j → ∫ x, φ i x*φ j x=if i=j then 1 else 0)
def ZZ (s : Fin n → Fin 2) := ∑ σ, wt s σ^2
lemma Zp (s : Fin n → Fin 2) : 0<ZZ s := Finset.sum_pos' (fun _ _ => sq_nonneg _) ⟨1,by simp,by simp [wt]⟩
lemma ON.z {s : Fin n → Fin 2} {φ} (h : ON s φ) {σ τ k} (a : wt s σ≠0) (b : wt s τ≠0) (c : ∫ x, φ (σ k) x*φ (τ k) x≠0) : σ k=τ k := by
  rw [h.o _ _ (by rw [wts a,wts b])] at c; /-> c : (if σ k = τ k then 1 else 0) ≠ 0 -/ simpa using c
variable {s : Fin (n+1) → Fin 2} {φ g : Fin (n+1) → Space → ℝ}
lemma sl1 (h : ON s φ) (b : ∀ i, BC (g i)) {V} (v : Sing V) (c i) : ∫ x, V (x i-c)*(Sg s φ g i x*Sg s φ g i x)=∑ σ, wt s σ^2*∫ y, V (y-c)*(g (σ i) y*g (σ i) y) := by
  have B (σ : Perm (Fin (n+1))) := bprod1 (b (σ i)) (fun k => h.b (σ k)) i
  --> B : ∀ (σ : Perm (Fin (n + 1))), BC fun x => g (σ i) (x i) * ∏ k ∈ Finset.univ.erase i, φ (σ k) (x k)
  unfold Sg; rw [sqs _ _ _ fun σ τ => v.cf ((B σ).mul (B τ)) i c]; sc σ
  --> σ : Perm (Fin (n + 1));  x✝ : σ ∈ Finset.univ
  --> ⊢ wt s σ * ∑ b, wt s b * ∫ (x : Cf (n + 1)), V (x i - c) * ((g (σ i) (x i) * ∏ k ∈ Finset.univ.erase i, φ (σ k) (x k)) * (g (b i) (x i) * ∏ k ∈ Finset.univ.erase i, φ (b k) (x k))) = …
  by_cases z : wt s σ=0
  --> z : wt s σ = 0
  · simp [z]
  --> z : ¬wt s σ = 0
  rw [Finset.sum_congr rfl (g:=fun τ => wt s τ*((∫ y, V (y-c)*(g (σ i) y*g (τ i) y))*∏ k ∈ Finset.univ.erase i, ∫ y, φ (σ k) y*φ (τ k) y)) fun τ _ => by
    --> τ : Perm (Fin (n + 1));  x✝ : τ ∈ Finset.univ
    --> ⊢ wt s τ * ∫ (x : Cf (n + 1)), V (x i - c) * (… * (g (τ i) (x i) * ∏ k ∈ Finset.univ.erase i, φ (τ k) (x k))) = wt s τ * ((∫ (y : Space), V (y - c) * (g (σ i) y * g (τ i) y)) * ∏ k ∈ Finset.univ.erase i, ∫ (y : Space), φ (σ k) y * φ (τ k) y)
    rw [←prod1]; congr 2; ext x; rw [Finset.prod_mul_distrib]; ring,Fintype.sum_eq_single σ]
  --> ⊢ wt s σ * (wt s σ * ((∫ (y : Space), V (y - c) * (g (σ i) y * g (σ i) y)) * ∏ k ∈ Finset.univ.erase i, ∫ (y : Space), φ (σ k) y * φ (σ k) y)) = …
  · simp [h.o]; /-> ⊢ wt s σ * (wt s σ * …) = wt s σ ^ 2 * ∫ (y : Space), V (y - c) * (g (σ i) y * g (σ i) y) -/ ring
  --> ⊢ ∀ (x : Perm (Fin (n + 1))), x ≠ σ → wt s x * ((∫ (y : Space), V (y - c) * (g (σ i) y * g (x i) y)) * ∏ k ∈ Finset.univ.erase i, ∫ (y : Space), φ (σ k) y * φ (x k) y) = 0
  intro τ ne; by_contra k
  --> τ : Perm (Fin (n + 1));  ne : τ ≠ σ
  --> k : ¬wt s τ * ((∫ (y : Space), V (y - c) * (g (σ i) y * g (τ i) y)) * ∏ k ∈ Finset.univ.erase i, ∫ (y : Space), φ (σ k) y * φ (τ k) y) = 0
  --> ⊢ False
  simp only [←ne_eq,mul_ne_zero_iff,Finset.prod_ne_zero_iff] at k
  --> k : wt s τ ≠ 0 ∧ ∫ (y : Space), V (y - c) * (g (σ i) y * g (τ i) y) ≠ 0 ∧ ∀ a ∈ Finset.univ.erase i, ∫ (y : Space), φ (σ a) y * φ (τ a) y ≠ 0
  have := perm2 (i:=i) (j:=i) fun a e _ => h.z z k.1 (k.2.2 a (by simp [e]))
  --> this : τ = σ ∨ τ = σ * swap i i
  simp [ne,←Perm.one_def] at this
lemma sl1s (h : ON s φ) (b : ∀ i, BC (g i)) {V} (v : Sing V) (c) : ∑ i, ∫ x, V (x i-c)*(Sg s φ g i x*Sg s φ g i x)=ZZ s*∑ i, ∫ y, V (y-c)*(g i y*g i y) := by
  simp only [sl1 h b v]; rw [Finset.sum_comm,ZZ,Finset.sum_mul]; sc σ
  --> σ : Perm (Fin (n + 1));  x✝ : σ ∈ Finset.univ
  --> ⊢ ∑ x, wt s σ ^ 2 * ∫ (y : Space), V (y - c) * (g (σ x) y * g (σ x) y) = wt s σ ^ 2 * …
  rw [←Finset.mul_sum,Equiv.sum_comp σ fun i => ∫ y, V (y-c)*(g i y*g i y)]
def JK (s : Fin (n+1) → Fin 2) (φ : Fin (n+1) → Space → ℝ) (i j) := DC (fun x => φ i x*φ i x) (fun x => φ j x*φ j x)-if s i=s j then DC (fun x => φ i x*φ j x) (fun x => φ j x*φ i x) else 0
lemma sl2 (h : ON s φ) (i j) : ∫ x, ‖x i-x j‖⁻¹*(Sl s φ x*Sl s φ x)=∑ σ, wt s σ^2*JK s φ (σ i) (σ j) := by
  by_cases ne : j=i
  --> ne : j = i
  · simp [ne,JK]
  --> ne : ¬j = i
  have B (σ : Perm (Fin (n+1))) := bprod fun k => h.b (σ k)
  --> B : ∀ (σ : Perm (Fin (n + 1))), BC fun x => ∏ k, φ (σ k) (x k)
  have I (σ τ) := pairI' ((B σ).mul (B τ)) i j
  --> I : ∀ (σ τ : Perm (Fin (n + 1))), Integrable (fun x => ‖x i - x j‖⁻¹ * ((∏ k, φ (σ k) (x k)) * ∏ k, φ (τ k) (x k))) volume
  unfold Sl; rw [sqs _ _ _ I]; sc σ
  --> σ : Perm (Fin (n + 1));  x✝ : σ ∈ Finset.univ
  --> ⊢ wt s σ * ∑ b, wt s b * ∫ (x : Cf (n + 1)), ‖x i - x j‖⁻¹ * ((∏ k, φ (σ k) (x k)) * ∏ k, φ (b k) (x k)) = wt s σ ^ 2 * JK s φ (σ i) (σ j)
  by_cases z : wt s σ=0
  --> z : wt s σ = 0
  · simp [z]
  --> z : ¬wt s σ = 0
  obtain ⟨l,hl⟩ := Fin.exists_succAbove_eq ne
  --> l : Fin n;  hl : i.succAbove l = j
  let P (τ : Perm (Fin (n+1))) := ∏ k ∈ Finset.univ.erase l, ∫ y, φ (σ (i.succAbove k)) y*φ (τ (i.succAbove k)) y
  have E (τ : Perm (Fin (n+1))) : ∫ x : Cf (n+1), ‖x i-x j‖⁻¹*((∏ k, φ (σ k) (x k))*∏ k, φ (τ k) (x k))=DC (fun y => φ (σ i) y*φ (τ i) y) (fun y => φ (σ j) y*φ (τ j) y)*P τ := by
    unfold P
    --> ⊢ … = … * ∏ k ∈ Finset.univ.erase l, ∫ (y : Space), φ (σ (i.succAbove k)) y * φ (τ (i.succAbove k)) y
    rw [←(slice i (I σ τ)).2,Dsym,←(Dpot ((h.b _).mul (h.b _)) ((h.b _).mul (h.b _))).2,←prod1]
    --> ⊢ ∫ (x : Cf n), (fun z => ∫ (y : Space), ‖ins i y z i - ins i y z j‖⁻¹ * ((∏ k, φ (σ k) (ins i y z k)) * ∏ k, φ (τ k) (ins i y z k))) x = ∫ (x : Cf n), pot (fun x => φ (σ i) x * φ (τ i) x) (x l) * (φ (σ j) (x l) * φ (τ j) (x l)) * ∏ k ∈ Finset.univ.erase l, φ (σ (i.succAbove k)) (x k) * φ (τ (i.succAbove k)) (x k)
    congr 1; ext z; rw [pot,mul_assoc (integral _ _),←integral_mul_const]; refine congrArg (integral volume) (funext fun y => ?_)
    --> z : Cf n;  y : Space
    --> ⊢ … = ‖y - z l‖⁻¹ * (φ (σ i) y * φ (τ i) y) * (φ (σ j) (z l) * φ (τ j) (z l) * ∏ k ∈ Finset.univ.erase l, φ (σ (i.succAbove k)) (z k) * φ (τ (i.succAbove k)) (z k))
    rw [←Finset.prod_mul_distrib,Fin.prod_univ_succAbove _ i,←Finset.mul_prod_erase _ _ (Finset.mem_univ l),←hl]; simp only [ins0,ins1]; /-> ⊢ ‖y - z l‖⁻¹ * (φ (σ i) y * φ (τ i) y * (φ (σ (i.succAbove l)) (z l) * φ (τ (i.succAbove l)) (z l) * ∏ x ∈ Finset.univ.erase l, φ (σ (i.succAbove x)) (z x) * φ (τ (i.succAbove x)) (z x))) = … * (φ (σ (i.succAbove l)) (z l) * φ (τ (i.succAbove l)) (z l) * …) -/ ring
  have p1 : P σ=1 := by simp [P,h.o]
  have p2 : P (σ*swap i j)=1 := Finset.prod_eq_one fun k m => by
    --> k : Fin n;  m : k ∈ Finset.univ.erase l
    --> ⊢ ∫ (y : Space), φ (σ (i.succAbove k)) y * φ ((σ * swap i j) (i.succAbove k)) y = 1
    rw [Perm.mul_apply,swap_apply_of_ne_of_ne (by simp) (by simpa [←hl] using m)]; /-> ⊢ ∫ (y : Space), φ (σ (i.succAbove k)) y * φ (σ (i.succAbove k)) y = 1 -/ simp [h.o]
  simp only [E]; rw [Fintype.sum_eq_add σ (σ*swap i j) (by simpa using Ne.symm ne)]
  --> ⊢ wt s σ * (wt s σ * ((DC (fun y => φ (σ i) y * φ (σ i) y) fun y => φ (σ j) y * φ (σ j) y) * P σ) + wt s (σ * swap i j) * ((DC (fun y => φ (σ i) y * φ ((σ * swap i j) i) y) fun y => φ (σ j) y * φ ((σ * swap i j) j) y) * P (σ * swap i j))) = wt s σ ^ 2 * JK s φ (σ i) (σ j)
  · simp only [p1,p2,Perm.mul_apply,swap_apply_left,swap_apply_right,JK,wts z]
    --> ⊢ wt s σ * (wt s σ * (… * 1) + wt s (σ * swap i j) * ((DC (fun y => φ (σ i) y * φ (σ j) y) fun y => φ (σ j) y * φ (σ i) y) * 1)) = wt s σ ^ 2 * ((DC (fun y => φ (σ i) y * φ (σ i) y) fun y => φ (σ j) y * φ (σ j) y) - if s i = s j then DC (fun y => φ (σ i) y * φ (σ j) y) fun y => φ (σ j) y * φ (σ i) y else 0)
    split_ifs with e
    --> e : s i = s j  ⊢ … = wt s σ ^ 2 * (… - …)
    · rw [wtw (Ne.symm ne) e]; /-> ⊢ wt s σ * (… + -wt s σ * …) = … -/ ring
    --> e : ¬s i = s j  ⊢ … = wt s σ ^ 2 * (… - 0)
    · rw [show wt s (σ*swap i j)=0 from if_neg fun k => e (by simpa [wts z] using k j)]; /-> ⊢ wt s σ * (… + 0 * …) = … -/ ring
  --> ⊢ ∀ (x : Perm (Fin (n + 1))), x ≠ σ ∧ x ≠ σ * swap i j → wt s x * ((DC (fun y => φ (σ i) y * φ (x i) y) fun y => φ (σ j) y * φ (x j) y) * P x) = 0
  intro τ m; by_contra k
  --> τ : Perm (Fin (n + 1));  m : τ ≠ σ ∧ τ ≠ σ * swap i j
  --> k : ¬wt s τ * ((DC (fun y => φ (σ i) y * φ (τ i) y) fun y => φ (σ j) y * φ (τ j) y) * P τ) = 0
  --> ⊢ False
  simp only [P,←ne_eq,mul_ne_zero_iff,Finset.prod_ne_zero_iff] at k
  --> k : wt s τ ≠ 0 ∧ … ≠ 0 ∧ ∀ a ∈ Finset.univ.erase l, ∫ (y : Space), φ (σ (i.succAbove a)) y * φ (τ (i.succAbove a)) y ≠ 0
  refine not_or.2 m (perm2 fun a e f => ?_)
  --> a : Fin (n + 1);  e : a ≠ i;  f : a ≠ j  ⊢ σ a = τ a
  obtain ⟨a,rfl⟩ := Fin.exists_succAbove_eq e
  --> a : Fin n;  e : i.succAbove a ≠ i;  f : i.succAbove a ≠ j  ⊢ σ (i.succAbove a) = τ (i.succAbove a)
  exact h.z z k.1 (k.2.2 a (by simpa [←hl] using f))
lemma sl2s (h : ON s φ) : ∑ i, ∑ j, ∫ x, ‖x i-x j‖⁻¹*(Sl s φ x*Sl s φ x)=ZZ s*∑ i, ∑ j, JK s φ i j := by
  simp only [sl2 h]; rw [Finset.sum_congr rfl fun _ _ => Finset.sum_comm,Finset.sum_comm,ZZ,Finset.sum_mul]; sc σ
  --> σ : Perm (Fin (n + 1));  x✝ : σ ∈ Finset.univ
  --> ⊢ ∑ x, ∑ x_1, wt s σ ^ 2 * JK s φ (σ x) (σ x_1) = wt s σ ^ 2 * ∑ i, ∑ j, JK s φ i j
  simp only [←Finset.mul_sum,Equiv.sum_comp σ (JK s φ _)]; /-> ⊢ wt s σ ^ 2 * ∑ i, ∑ i_1, JK s φ (σ i) i_1 = wt s σ ^ 2 * ∑ i, ∑ j, JK s φ i j -/ rw [Equiv.sum_comp σ fun i => ∑ j, JK s φ i j]
end
structure Cv {E : Type} [TopologicalSpace E] [MeasurableSpace E] (F : ℕ → E → ℝ) (f : E → ℝ) : Prop where
  m : ∀ t, Measurable (F t)
  b : ∃ B : E → ℝ, Continuous B ∧ ∀ t x, |F t x|≤B x
  l : ∀ x, Tendsto (F · x) atTop (𝓝 (f x))
section
variable {E : Type} [NormedAddCommGroup E] [MeasureSpace E] [BorelSpace E] [ProperSpace E] {F G : ℕ → E → ℝ} {f g : E → ℝ}
lemma Cv.c (h : Continuous f) : Cv (fun _ => f) f := ⟨fun _ => h.measurable,⟨_,h.abs,fun _ _ => le_rfl⟩,fun _ => tendsto_const_nhds⟩
lemma Cv.add (h : Cv F f) (k : Cv G g) : Cv (fun t x => F t x+G t x) fun x => f x+g x := by
  obtain ⟨A,a,p⟩ := h.b; obtain ⟨B,b,q⟩ := k.b
  --> A : E → ℝ;  a : Continuous[PseudoMetricSpace.toUniformSpace.toTopologicalSpace, _] A
  --> p : ∀ (t : ℕ) (x : E), |F t x| ≤ A x;  B : E → ℝ
  --> b : Continuous[PseudoMetricSpace.toUniformSpace.toTopologicalSpace, _] B
  --> q : ∀ (t : ℕ) (x : E), |G t x| ≤ B x
  exact ⟨fun t => (h.m t).add (k.m t),⟨_,a.add b,fun t x => (abs_add_le _ _).trans (add_le_add (p t x) (q t x))⟩,fun x => (h.l x).add (k.l x)⟩
lemma Cv.mul (h : Cv F f) (k : Cv G g) : Cv (fun t x => F t x*G t x) fun x => f x*g x := by
  obtain ⟨A,a,p⟩ := h.b; obtain ⟨B,b,q⟩ := k.b
  --> A : E → ℝ;  a : Continuous[PseudoMetricSpace.toUniformSpace.toTopologicalSpace, _] A
  --> p : ∀ (t : ℕ) (x : E), |F t x| ≤ A x;  B : E → ℝ
  --> b : Continuous[PseudoMetricSpace.toUniformSpace.toTopologicalSpace, _] B
  --> q : ∀ (t : ℕ) (x : E), |G t x| ≤ B x
  exact ⟨fun t => (h.m t).mul (k.m t),⟨_,a.mul b,fun t x => (abs_mul _ _).trans_le (mul_le_mul (p t x) (q t x) (abs_nonneg _) ((abs_nonneg _).trans (p t x)))⟩,fun x => (h.l x).mul (k.l x)⟩
lemma Cv.sp {ι : Type} (s : Finset ι) {F : ι → ℕ → E → ℝ} {f : ι → E → ℝ} (h : ∀ i, Cv (F i) (f i)) : Cv (fun t x => ∑ i ∈ s, F i t x) (fun x => ∑ i ∈ s, f i x) ∧ Cv (fun t x => ∏ i ∈ s, F i t x) (fun x => ∏ i ∈ s, f i x) := by
  classical
  induction s using Finset.induction with
  --> ⊢ (Cv (fun t x => ∑ i ∈ ∅, F i t x) fun x => ∑ i ∈ ∅, f i x) ∧ Cv (fun t x => ∏ i ∈ ∅, F i t x) fun x => ∏ i ∈ ∅, f i x
  | empty => simp only [Finset.sum_empty,Finset.prod_empty]; /-> ⊢ (Cv (fun t x => 0) fun x => 0) ∧ Cv (fun t x => 1) fun x => 1 -/ exact ⟨.c continuous_const,.c continuous_const⟩
  --> a : ι;  k : a ∉ s
  --> ih : (Cv (fun t x => ∑ i ∈ s, F i t x) fun x => ∑ i ∈ s, f i x) ∧ Cv (fun t x => ∏ i ∈ s, F i t x) fun x => ∏ i ∈ s, f i x
  --> ⊢ (Cv (fun t x => ∑ i ∈ insert a s, F i t x) fun x => ∑ i ∈ insert a s, f i x) ∧ Cv (fun t x => ∏ i ∈ insert a s, F i t x) fun x => ∏ i ∈ insert a s, f i x
  | insert a s k ih => simp only [Finset.sum_insert k,Finset.prod_insert k]; /-> ⊢ (Cv (fun t x => F a t x + ∑ i ∈ s, F i t x) fun x => f a x + ∑ i ∈ s, f i x) ∧ Cv (fun t x => F a t x * ∏ i ∈ s, F i t x) fun x => f a x * ∏ i ∈ s, f i x -/ exact ⟨(h a).add ih.1,(h a).mul ih.2⟩
lemma Cv.bc (h : Cv F f) {R} (z : ∀ t x, R<‖x‖ → F t x=0) : BC f := by
  obtain ⟨A,a,p⟩ := h.b
  --> A : E → ℝ;  a : Continuous[PseudoMetricSpace.toUniformSpace.toTopologicalSpace, _] A
  --> p : ∀ (t : ℕ) (x : E), |F t x| ≤ A x
  have k (x) (e : f x≠0) : ‖x‖≤R := not_lt.1 fun l => e (by simpa [z _ x l,eq_comm] using h.l x)
  obtain ⟨C,c⟩ := (isCompact_closedBall (0:E) R).exists_bound_of_continuousOn a.continuousOn
  --> C : ℝ;  c : ∀ x ∈ Metric.closedBall 0 R, ‖A x‖ ≤ C
  refine ⟨measurable_of_tendsto_metrizable h.m (tendsto_pi_nhds.2 h.l),⟨|C|,fun x => ?_⟩,csup R k⟩
  --> x : E  ⊢ |f x| ≤ |C|
  by_cases e : f x=0
  --> e : f x = 0
  · simp [e]
  --> e : ¬f x = 0
  exact le_of_tendsto' (h.l x).abs fun t => (p t x).trans ((le_abs_self _).trans ((c x (by simpa using k x e)).trans (le_abs_self _)))
lemma Cv.int (h : Cv F f) {R} (z : ∀ t x, R<‖x‖ → F t x=0) (V : E → ℝ) (v : ∀ g, BC g → Integrable fun x => V x*g x) : Tendsto (fun t => ∫ x, V x*(F t x*F t x)) atTop (𝓝 (∫ x, V x*(f x*f x))) := by
  obtain ⟨A,a,p⟩ := (h.mul h).b
  --> A : E → ℝ;  a : Continuous[PseudoMetricSpace.toUniformSpace.toTopologicalSpace, _] A
  --> p : ∀ (t : ℕ) (x : E), |F t x * F t x| ≤ A x
  have b (t) : BC (F t) := Cv.bc (F:=fun _ => F t) ⟨fun _ => h.m t,h.b.imp fun _ k => ⟨k.1,fun _ => k.2 t⟩,fun _ => tendsto_const_nhds⟩ fun _ => z t
  have c : BC fun x : E => if ‖x‖≤R then (1:ℝ) else 0 := ⟨.ite (measurableSet_le (by fun_prop) (by fun_prop)) (by fun_prop) (by fun_prop),⟨1,fun x => by split_ifs <;> simp⟩,csup R (by simp)⟩
  refine tendsto_integral_of_dominated_convergence _ (fun t => (v _ ((b t).mul (b t))).1) (v _ (c.mulc a)).norm (fun t => .of_forall fun x => ?_) (.of_forall fun x => ((h.mul h).l x).const_mul _)
  --> t : ℕ;  x : E  ⊢ ‖V x * (F t x * F t x)‖ ≤ ‖V x * ((if ‖x‖ ≤ R then 1 else 0) * A x)‖
  split_ifs with l
  --> l : ‖x‖ ≤ R  ⊢ ‖V x * (F t x * F t x)‖ ≤ ‖V x * (1 * A x)‖
  · rw [one_mul,norm_mul,norm_mul (V x)]; /-> ⊢ ‖V x‖ * ‖F t x * F t x‖ ≤ ‖V x‖ * ‖A x‖ -/ exact mul_le_mul_of_nonneg_left ((p t x).trans (le_abs_self _)) (norm_nonneg _)
  --> l : ¬‖x‖ ≤ R  ⊢ ‖V x * (F t x * F t x)‖ ≤ ‖V x * (0 * A x)‖
  · simp [z t x (not_le.1 l)]
end
structure Ap (F : ℕ → Space → ℝ) (f : Space → ℝ) (g : Fin 3 → Space → ℝ) (R : ℝ) : Prop where
  s : ∀ t, ContDiff ℝ (⊤:ℕ∞) (F t)
  z : ∀ t x, R<‖x‖ → F t x=0
  c : Cv F f
  d : ∀ k, Cv (fun t x => fderiv ℝ (F t) x (ee k)) (g k)
lemma dz {E : Type} [NormedAddCommGroup E] [NormedSpace ℝ E] {f : E → ℝ} {R} (z : ∀ x, R<‖x‖ → f x=0) (v x) (h : R<‖x‖) : fderiv ℝ f x v=0 := by
  have : f =ᶠ[𝓝 x] fun _ => 0 := ((continuous_norm.tendsto x).eventually (lt_mem_nhds h)).mono z
  --> this : f =ᶠ[𝓝 x] fun x => 0
  simp [this.fderiv_eq]
lemma vari {n u} {L : ℝ} (H : ∀ ψ, (molecule (n+1) u nuclei).IsState ψ → L≤(molecule (n+1) u nuclei).energy ψ) {ψ : Cf (n+1) → ℝ} (s : ContDiff ℝ (⊤:ℕ∞) ψ) (c : HasCompactSupport ψ) (p : Pauli u ψ) (N : 0<∫ x, ψ x*ψ x) :
    L*(∫ x, ψ x*ψ x)≤1/2*(∑ i, ∑ k, ∫ x, pd ψ i k x*pd ψ i k x)+∫ x, (coulomb nuclei x+nuclearRepulsion nuclei)*(ψ x*ψ x) := by
  have b := BC.of s.continuous c
  --> b : BC ψ
  have d (i k) : BC (pd ψ i k) := .of ((s.continuous_fderiv (by simp)).clm_apply continuous_const) (c.fderiv_apply ℝ _)
  obtain ⟨a,e⟩ : ∃ a : ℝ, a^2=(∫ x, ψ x*ψ x)⁻¹ := ⟨_,sq_sqrt (inv_pos.2 N).le⟩
  have := H (fun x => a*ψ x) ⟨contDiff_const.mul s,(b.cm a).c,fun i j h k x => by simp only [p i j h k x,mul_neg],by simp only [mul_pow,integral_const_mul,e]; /-> ⊢ (∫ (x : Cf (n + 1)), ψ x * ψ x)⁻¹ * ∫ (a : Fin (n + 1) → Space), ψ a ^ 2 = 1 -/ simp only [sq,inv_mul_cancel₀ N.ne']⟩
  --> this : L ≤ (molecule (n + 1) u nuclei).energy fun x => a * ψ x
  rw [mul_comm,←le_inv_mul_iff₀ N,←e]; refine this.trans_eq ?_
  --> ⊢ ((molecule (n + 1) u nuclei).energy fun x => a * ψ x) = a ^ 2 * (… + …)
  rw [ener]
  --> ⊢ ∫ (x : Cf (n + 1)), 1 / 2 * ∑ i, ∑ k, pd (fun x => a * ψ x) i k x * pd (fun x => a * ψ x) i k x + … * (a * ψ x * (a * ψ x)) = a ^ 2 * ((1 / 2 * ∑ i, ∑ k, ∫ (x : Cf (n + 1)), pd ψ i k x * pd ψ i k x) + ∫ (x : Fin (n + 1) → Space), (coulomb nuclei x + nuclearRepulsion nuclei) * (ψ x * ψ x))
  refine ((((HI.sum fun i => HI.sum fun k => hi ((d i k).mul (d i k)).int).cm (1/2)).add (hi (potI (b.mul b)).1)).cm (a^2)).eq fun x => ?_
  --> x : Cf (n + 1)  ⊢ … = a ^ 2 * (1 / 2 * ∑ i, ∑ i_1, pd ψ i i_1 x * pd ψ i i_1 x + …)
  have D (i k) : pd (fun x => a*ψ x) i k x=a*pd ψ i k x := by simp [pd,fderiv_const_mul (s.differentiable (by simp) x)]
  simp only [D,mul_mul_mul_comm a _ a,←Finset.mul_sum]; /-> ⊢ 1 / 2 * (a * a * …) + … * (a * a * (ψ x * ψ x)) = a ^ 2 * (1 / 2 * ∑ i, ∑ i_1, pd ψ i i_1 x * pd ψ i i_1 x + (coulomb nuclei x + nuclearRepulsion nuclei) * (ψ x * ψ x)) -/ ring
lemma hartree {n u} {L R : ℝ} (H : ∀ ψ, (molecule (n+1) u nuclei).IsState ψ → L≤(molecule (n+1) u nuclei).energy ψ)
    {s : Fin (n+1) → Fin 2} (hs : ∀ i j : Fin (n+1), (i.1<u ↔ j.1<u) → s i=s j) {φ} (o : ON s φ) {F : Fin (n+1) → ℕ → Space → ℝ} {g : Fin (n+1) → Fin 3 → Space → ℝ} (A : ∀ i, Ap (F i) (φ i) (g i) R) :
    L≤1/2*(∑ i, ∑ k, ∫ x, g i k x*g i k x)+1/2*(∑ i, ∑ j, JK s φ i j)-18*(∑ B, ∑ i, pot (fun x => φ i x*φ i x) (XX B))+162*SN := by
  let ψ (t) := Sl s (F · t)
  have sm (t) : ContDiff ℝ (⊤:ℕ∞) (ψ t) := ContDiff.sum fun σ _ => contDiff_const.mul (contDiff_prod fun k _ => ((A _).s t).comp (contDiff_apply ℝ Space k))
  have z (t x) (h : R<‖x‖) : ψ t x=0 := by
    obtain ⟨i,l⟩ : ∃ i, R<‖x i‖ := by by_contra! k; /-> k : ∀ (i : Fin (n + 1)), ‖x i‖ ≤ R  ⊢ False -/ exact h.not_ge ((pi_norm_le_iff_of_nonempty _).2 k)
    exact Finset.sum_eq_zero fun σ _ => mul_eq_zero_of_right _ (Finset.prod_eq_zero (Finset.mem_univ i) ((A _).z t _ l))
  have cp {G : ℕ → Space → ℝ} {f} (h : Cv G f) (k) : Cv (fun t (x : Cf (n+1)) => G t (x k)) fun x => f (x k) := by
    obtain ⟨B,b,q⟩ := h.b
    --> B : Space → ℝ;  b : Continuous B;  q : ∀ (t : ℕ) (x : Space), |G t x| ≤ B x
    exact ⟨fun t => (h.m t).comp (measurable_pi_apply k),⟨fun x => B (x k),by fun_prop,fun t x => q t _⟩,fun x => h.l _⟩
  have c : Cv ψ (Sl s φ) := (Cv.sp Finset.univ fun σ => (Cv.c (continuous_const (y:=wt s σ))).mul (Cv.sp Finset.univ fun k => cp (A (σ k)).c k).2).1
  have D (t i k) : pd (ψ t) i k=Sg s (F · t) (fun j y => fderiv ℝ (F j t) y (ee k)) i := by
    ext x
    --> x : Cf (n + 1)  ⊢ pd (ψ t) i k x = Sg s (fun x => F x t) (fun j y => (fderiv ℝ (F j t) y) (ee k)) i x
    have : HasFDerivAt (ψ t) _ x := HasFDerivAt.fun_sum (u:=Finset.univ) fun σ _ => (HasFDerivAt.finset_prod (u:=Finset.univ) fun j _ => (((A (σ j)).s t).differentiable (by simp) (x j)).hasFDerivAt.comp x (hasFDerivAt_apply (𝕜:=ℝ) j x)).const_mul (wt s σ)
    --> this : HasFDerivAt (ψ t) (∑ i, wt s i • ∑ i_1, (∏ j ∈ Finset.univ.erase i_1, (fun x => F x t) (i j) (x j)) • fderiv ℝ (F (i i_1) t) (x i_1) ∘SL ContinuousLinearMap.proj i_1) x
    rw [pd,this.fderiv,ContinuousLinearMap.sum_apply,Sg]; sc σ
    --> σ : Equiv.Perm (Fin (n + 1));  x✝ : σ ∈ Finset.univ
    --> ⊢ (wt s σ • ∑ i, (∏ j ∈ Finset.univ.erase i, (fun x => F x t) (σ j) (x j)) • fderiv ℝ (F (σ i) t) (x i) ∘SL ContinuousLinearMap.proj i) (Pi.single i (ee k)) = wt s σ * ((fderiv ℝ (F (σ i) t) (x i)) (ee k) * ∏ k ∈ Finset.univ.erase i, F (σ k) t (x k))
    rw [ContinuousLinearMap.smul_apply,ContinuousLinearMap.sum_apply,Fintype.sum_eq_single i fun j e => by simp [e]]; /-> ⊢ wt s σ • (… • …) (Pi.single i (ee k)) = … -/ simp [mul_comm]
  have d (i k) : Cv (fun t => pd (ψ t) i k) (Sg s φ (g · k) i) := by
    simp only [D]
    --> ⊢ Cv (fun t => Sg s (fun x => F x t) (fun j y => (fderiv ℝ (F j t) y) (ee k)) i) (Sg s φ (fun x => g x k) i)
    exact (Cv.sp Finset.univ fun σ => (Cv.c (continuous_const (y:=wt s σ))).mul ((cp ((A (σ i)).d k) i).mul (Cv.sp (Finset.univ.erase i) fun k => cp (A (σ k)).c k).2)).1
  have s1 : Sing fun _ => 1 := ⟨measurable_const,locallyIntegrable_const _⟩
  --> s1 : Sing fun x => 1
  have N := c.int z (fun _ => 1) fun _ b => (b.cm 1).int
  --> N : Tendsto (fun t => ∫ (x : Cf (n + 1)), 1 * (ψ t x * ψ t x)) atTop (𝓝 (∫ (x : Cf (n + 1)), 1 * (Sl s φ x * Sl s φ x)))
  have T (i k) := (d i k).int (fun t => dz (z t) _) (fun _ => 1) fun _ b => (b.cm 1).int
  --> T : ∀ (i : Fin (n + 1)) (k : Fin 3), Tendsto (fun t => ∫ (x : Cf (n + 1)), 1 * (pd (ψ t) i k x * pd (ψ t) i k x)) atTop (𝓝 (∫ (x : Cf (n + 1)), 1 * (Sg s φ (fun x => g x k) i x * Sg s φ (fun x => g x k) i x)))
  have V := c.int z _ fun _ b => (potI b).1
  --> V : Tendsto (fun t => ∫ (x : Cf (n + 1)), (coulomb nuclei x + nuclearRepulsion nuclei) * (ψ t x * ψ t x)) atTop (𝓝 (∫ (x : Cf (n + 1)), (coulomb nuclei x + nuclearRepulsion nuclei) * (Sl s φ x * Sl s φ x)))
  have n1 : ∫ x, Sl s φ x*Sl s φ x=ZZ s := by simpa [Sgl,o.o,ZZ] using sl1 o o.b s1 0 0
  simp only [one_mul,n1] at N T
  --> N : Tendsto (fun t => ∫ (x : Cf (n + 1)), ψ t x * ψ t x) atTop (𝓝 (ZZ s))
  --> T : ∀ (i : Fin (n + 1)) (k : Fin 3), Tendsto (fun t => ∫ (x : Cf (n + 1)), pd (ψ t) i k x * pd (ψ t) i k x) atTop (𝓝 (∫ (x : Cf (n + 1)), Sg s φ (fun x => g x k) i x * Sg s φ (fun x => g x k) i x))
  have := le_of_tendsto_of_tendsto (N.const_mul L) (((tendsto_finset_sum Finset.univ fun i _ => tendsto_finset_sum Finset.univ fun k _ => T i k).const_mul (1/2)).add V)
    ((N.eventually (lt_mem_nhds (Zp s))).mono fun t p => vari H (sm t) (csup R fun x h => not_lt.1 (mt (z t x) h)) (fun i j a b => Slp a (hs i j b) _) p)
  --> this : L * ZZ s ≤ (1 / 2 * ∑ c, ∑ c_1, ∫ (x : Cf (n + 1)), Sg s φ (fun x => g x c_1) c x * Sg s φ (fun x => g x c_1) c x) + ∫ (x : Cf (n + 1)), (coulomb nuclei x + nuclearRepulsion nuclei) * (Sl s φ x * Sl s φ x)
  have t1 (k) := sl1s o (fun i => ((A i).d k).bc fun t => dz ((A i).z t) _) s1 0
  --> t1 : ∀ (k : Fin 3), ∑ i, ∫ (x : Cf (n + 1)), 1 * (Sg s φ (fun i => g i k) i x * Sg s φ (fun i => g i k) i x) = ZZ s * ∑ i, ∫ (y : Space), 1 * (g i k y * g i k y)
  have v1 := sl1s o o.b sC
  --> v1 : ∀ (c : Space), ∑ i, ∫ (x : Cf (n + 1)), ‖x i - c‖⁻¹ * (Sg s φ φ i x * Sg s φ φ i x) = ZZ s * ∑ i, ∫ (y : Space), ‖y - c‖⁻¹ * (φ i y * φ i y)
  simp only [one_mul,Sgl] at t1 v1
  --> t1 : ∀ (k : Fin 3), ∑ x, ∫ (x_1 : Cf (n + 1)), Sg s φ (fun i => g i k) x x_1 * Sg s φ (fun i => g i k) x x_1 = ZZ s * ∑ x, ∫ (y : Space), g x k y * g x k y
  --> v1 : ∀ (c : Space), ∑ x, ∫ (x_1 : Cf (n + 1)), ‖x_1 x - c‖⁻¹ * (Sl s φ x_1 * Sl s φ x_1) = …
  rw [(potI ((c.bc z).mul (c.bc z))).2,sl2s o,n1,Finset.sum_comm,Finset.sum_comm (α:=Fin 13)] at this
  --> this : L * ZZ s ≤ (1 / 2 * ∑ y, ∑ x, ∫ (x_1 : Cf (n + 1)), Sg s φ (fun x => g x y) x x_1 * Sg s φ (fun x => g x y) x x_1) + ((1 / 2 * (ZZ s * ∑ i, ∑ j, JK s φ i j) - 18 * ∑ y, ∑ x, ∫ (x_1 : Cf (n + 1)), ‖x_1 x - XX y‖⁻¹ * (Sl s φ x_1 * Sl s φ x_1)) + 162 * SN * ZZ s)
  simp only [t1,v1,←Finset.mul_sum] at this
  --> this : L * ZZ s ≤ 1 / 2 * (ZZ s * ∑ i, ∑ x, ∫ (y : Space), g x i y * g x i y) + (… - 18 * (ZZ s * ∑ i, ∑ i_1, ∫ (y : Space), ‖y - XX i‖⁻¹ * (φ i_1 y * φ i_1 y)) + 162 * SN * ZZ s)
  rw [Finset.sum_comm]; refine le_of_mul_le_mul_right (this.trans_eq ?_) (Zp s)
  --> ⊢ 1 / 2 * (ZZ s * ∑ i, ∑ x, ∫ (y : Space), g x i y * g x i y) + (1 / 2 * (ZZ s * ∑ i, ∑ j, JK s φ i j) - 18 * (ZZ s * ∑ i, ∑ i_1, ∫ (y : Space), ‖y - XX i‖⁻¹ * (φ i_1 y * φ i_1 y)) + 162 * SN * ZZ s) = ((1 / 2 * ∑ y, ∑ x, ∫ (x_1 : Space), g x y x_1 * g x y x_1) + 1 / 2 * ∑ i, ∑ j, JK s φ i j - … + 162 * SN) * ZZ s
  unfold pot; /-> ⊢ … = ((… - 18 * ∑ B, ∑ i, ∫ (y : Space), ‖y - XX B‖⁻¹ * (fun x => φ i x * φ i x) y) + 162 * SN) * ZZ s -/ ring

def PP (a : ℕ) (r : ℝ) := ∑ i ∈ Finset.range 30, co a i*r^i
def PD (a : ℕ) (r : ℝ) := ∑ i ∈ Finset.range 30, co a i*(i*r^(i-1))
@[fun_prop] lemma PPc (a) : Continuous (PP a) := by unfold PP; /-> ⊢ Continuous fun r => ∑ i ∈ Finset.range 30, co a i * r ^ i -/ fun_prop
@[fun_prop] lemma PDc (a) : Continuous (PD a) := by unfold PD; /-> ⊢ Continuous fun r => ∑ i ∈ Finset.range 30, co a i * (↑i * r ^ (i - 1)) -/ fun_prop
lemma PPd (a r) : HasDerivAt (PP a) (PD a r) r := HasDerivAt.fun_sum fun i _ => (hasDerivAt_pow i r).const_mul _
lemma PPe (a r) : PP a r=(∑ b ∈ Finset.range 5, TT a b*∑ i ∈ Finset.range 30, raw b i*r^i)/√(nr a) := by
  simp only [PP,co,Finset.sum_div,Finset.sum_mul,Finset.mul_sum]; rw [Finset.sum_comm]; sc i; sc j; /-> i : ℕ;  x✝¹ : i ∈ Finset.range 5;  j : ℕ;  x✝ : j ∈ Finset.range 30  ⊢ TT a i * raw i j / √(nr a) * r ^ j = TT a i * (raw i j * r ^ j) / √(nr a) -/ ring
lemma PPz (a) : PP a 3.55=0 := by
  have this (b) : ∑ i ∈ Finset.range 30, raw b i*3.55^i=0 := by rw [Finset.sum_range_succ']; /-> ⊢ ∑ k ∈ Finset.range 29, raw b (k + 1) * 3.55 ^ (k + 1) + raw b 0 * 3.55 ^ 0 = 0 -/ simp [raw]
  simp [PPe,this]
def ct (t : ℕ) (r : ℝ) := smoothTransition (t*(r*(3.55-r))-1)
lemma cts (t) : ContDiff ℝ (⊤:ℕ∞) (ct t) := smoothTransition.contDiff.comp (by fun_prop)
@[fun_prop] lemma ctc (t) : Continuous (ct t) := (cts t).continuous
lemma ctb (t r y) : |ct t r*y|≤|y| := by
  rw [abs_mul,ct,abs_of_nonneg (smoothTransition.nonneg _)]; /-> ⊢ (↑t * (r * (3.55 - r)) - 1).smoothTransition * |y| ≤ |y| -/ exact mul_le_of_le_one_left (abs_nonneg _) (smoothTransition.le_one _)
lemma ctz (t) {r : ℝ} (h : r ∉ Ioo 0 3.55) : ct t r=0 := by
  have : r*(3.55-r)≤0 := by by_contra! k; /-> k : 0 < r * (3.55 - r)  ⊢ False -/ exact h ⟨by nlinarith,by nlinarith⟩
  exact smoothTransition.zero_of_nonpos (by nlinarith [t.cast_nonneg (α:=ℝ)])
def io (r : ℝ) : ℝ := if r ∈ Ioo 0 3.55 then 1 else 0
lemma ctl (r) : Tendsto (ct · r) atTop (𝓝 (io r)) := by
  unfold io; split_ifs with h
  --> h : r ∈ Ioo 0 3.55  ⊢ Tendsto (fun x => ct x r) atTop (𝓝 1)
  · exact tendsto_const_nhds.congr' (((tendsto_natCast_atTop_atTop.atTop_mul_const (mul_pos h.1 (sub_pos.2 h.2))).eventually_ge_atTop 2).mono fun t k => (smoothTransition.one_of_one_le (by linarith)).symm)
  --> h : r ∉ Ioo 0 3.55  ⊢ Tendsto (fun x => ct x r) atTop (𝓝 0)
  · simp [ctz _ h]
def ft (a t : ℕ) (r : ℝ) := ∫ s in 3.55..r, ct t s*PD a s
def orb (a m) (x : Space) := cut 3.55 (PP a) x*Y m x
def gorb (a m k) (x : Space) := cut 3.55 (PP a) x*fderiv ℝ (Y m) x (ee k)+Y m x*(io ‖x‖*PD a ‖x‖*(x k/‖x‖))
lemma Ys (m) : ContDiff ℝ (⊤:ℕ∞) (Y m) := by rw [funext (Yv m)]; /-> ⊢ ContDiff ℝ ↑⊤ fun x => ka (an m) * ![1, x.ofLp 0, x.ofLp 1, x.ofLp 2] m -/ fin_cases m <;> simp <;> fun_prop
lemma apo (a m) : Ap (fun t x => ft a t ‖x‖*Y m x) (orb a m) (gorb a m) 3.55 := by
  have c (t) : Continuous fun s => ct t s*PD a s := by fun_prop
  have d (t r) : HasDerivAt (ft a t) (ct t r*PD a r) r := ((c t).integral_hasStrictDerivAt _ _).hasDerivAt
  have s (t) : ContDiff ℝ (⊤:ℕ∞) (ft a t) := contDiff_infty_iff_deriv.2 ⟨fun r => (d t r).differentiableAt,by rw [funext fun r => (d t r).deriv]; /-> t : ℕ  ⊢ ContDiff ℝ ↑⊤ fun r => ct t r * PD a r -/ exact (cts t).mul (by unfold PD; /-> ⊢ ContDiff ℝ ↑⊤ fun r => ∑ i ∈ Finset.range 30, co a i * (↑i * r ^ (i - 1)) -/ fun_prop)⟩
  have e (t : ℕ) : (fun x : Space => ft a t ‖x‖) =ᶠ[𝓝 0] fun _ => ft a t 0 := by
    have : ∀ᶠ x : Space in 𝓝 0, t*‖x‖<(0.1:ℝ) := (isOpen_lt (by fun_prop) continuous_const).mem_nhds (by norm_num)
    filter_upwards [this] with x h
    --> x : Space;  h : ↑t * ‖x‖ < 0.1  ⊢ ft a t ‖x‖ = ft a t 0
    rw [←sub_eq_zero,←intervalIntegral.integral_eq_sub_of_hasDerivAt (fun r _ => d t r) ((c t).intervalIntegrable _ _)]
    --> ⊢ ∫ (y : ℝ) in 0..‖x‖, ct t y * PD a y = 0
    refine intervalIntegral.integral_zero_ae (.of_forall fun r k => mul_eq_zero_of_left (smoothTransition.zero_of_nonpos ?_) _)
    --> r : ℝ;  k : r ∈ uIoc 0 ‖x‖  ⊢ ↑t * (r * (3.55 - r)) - 1 ≤ 0
    rw [uIoc_of_le (norm_nonneg _)] at k
    --> k : r ∈ Ioc 0 ‖x‖
    linarith [mul_le_mul_of_nonneg_left k.2 t.cast_nonneg,show 0≤t*r^2 by positivity]
  --> e : ∀ (t : ℕ), (fun x => ft a t ‖x‖) =ᶠ[𝓝 0] fun x => ft a t 0
  have S (t) : ContDiff ℝ (⊤:ℕ∞) fun x : Space => ft a t ‖x‖ := contDiff_iff_contDiffAt.2 fun x => by
    --> t : ℕ;  x : Space  ⊢ ContDiffAt ℝ (↑⊤) (fun x => ft a t ‖x‖) x
    by_cases h : x=0
    --> h : x = 0
    · rw [h]; /-> ⊢ ContDiffAt ℝ (↑⊤) (fun x => ft a t ‖x‖) 0 -/ exact contDiffAt_const.congr_of_eventuallyEq (e t)
    --> h : ¬x = 0
    · exact (s t).contDiffAt.comp x (contDiffAt_norm ℝ h)
  have z (t r) (h : 3.55<r) : ft a t r=0 := intervalIntegral.integral_zero_ae (.of_forall fun s k => mul_eq_zero_of_left (ctz t fun l => l.2.not_gt (uIoc_of_le h.le ▸ k).1) _)
  have C : Cv (fun t (x : Space) => ft a t ‖x‖) (cut 3.55 (PP a)) := by
    have I := (PDc a).abs.intervalIntegrable (μ:=volume)
    --> I : ∀ (a_1 b : ℝ), IntervalIntegrable (fun x => |PD a x|) volume a_1 b
    refine ⟨fun t => (S t).continuous.measurable,⟨_,((intervalIntegral.continuous_primitive I 3.55).comp continuous_norm).abs,fun t x => intervalIntegral.norm_integral_le_abs_of_norm_le (f:=fun s => ct t s*PD a s) (.of_forall fun r => ctb _ _ _) (I _ _)⟩,fun x => ?_⟩
    --> x : Space  ⊢ Tendsto (fun x_1 => ft a x_1 ‖x‖) atTop (𝓝 (cut 3.55 (PP a) x))
    unfold cut; split_ifs with h
    --> h : ‖x‖ ≤ 3.55  ⊢ Tendsto (fun x_1 => ft a x_1 ‖x‖) atTop (𝓝 (PP a ‖x‖))
    · have := intervalIntegral.tendsto_integral_filter_of_dominated_convergence (l:=atTop) (F:=fun t s => ct t s*PD a s) (f:=PD a) _ (.of_forall fun t => (c t).aestronglyMeasurable) (.of_forall fun t => .of_forall fun r _ => ctb _ _ _) (I 3.55 ‖x‖) ((Measure.ae_ne volume 3.55).mono fun r n k => by
        --> r : ℝ;  n : r ≠ 3.55;  k : r ∈ uIoc 3.55 ‖x‖  ⊢ Tendsto (fun n => ct n r * PD a r) atTop (𝓝 (PD a r))
        rw [uIoc_of_ge h] at k
        --> k : r ∈ Ioc ‖x‖ 3.55
        simpa [io,(norm_nonneg x).trans_lt k.1,lt_of_le_of_ne k.2 n] using (ctl r).mul_const (PD a r))
      --> this : Tendsto (fun n => ∫ (x : ℝ) in 3.55..‖x‖, ct n x * PD a x) atTop (𝓝 (∫ (x : ℝ) in 3.55..‖x‖, PD a x))
      rwa [intervalIntegral.integral_eq_sub_of_hasDerivAt (fun r _ => PPd a r) ((PDc a).intervalIntegrable _ _),PPz,sub_zero] at this
    --> h : ¬‖x‖ ≤ 3.55  ⊢ Tendsto (fun x_1 => ft a x_1 ‖x‖) atTop (𝓝 0)
    · simp [z _ _ (not_le.1 h)]
  refine ⟨fun t => (S t).mul (Ys m),fun t x h => by simp [z t _ h],C.mul (.c (evc _)),fun k => ?_⟩
  --> k : Fin 3  ⊢ Cv (fun t x => (fderiv ℝ (fun x => ft a t ‖x‖ * Y m x) x) (ee k)) (gorb a m k)
  have D (t x) : fderiv ℝ (fun x : Space => ft a t ‖x‖) x (ee k)=ct t ‖x‖*PD a ‖x‖*(x k/‖x‖) := by
    by_cases h : x=0
    --> h : x = 0
    · simp [h,(e t).fderiv_eq]
    --> h : ¬x = 0
    have n := (hasStrictFDerivAt_norm_sq x).hasFDerivAt.sqrt (by simpa using h)
    --> n : HasFDerivAt (fun y => √(‖y‖ ^ 2)) ((1 / (2 * √(‖x‖ ^ 2))) • 2 • (innerSL ℝ) x) x
    simp only [sqrt_sq (norm_nonneg _)] at n
    --> n : HasFDerivAt (fun y => ‖y‖) ((1 / (2 * ‖x‖)) • 2 • (innerSL ℝ) x) x
    have : HasFDerivAt (fun x : Space => ft a t ‖x‖) _ x := (d t _).comp_hasFDerivAt x n
    --> this : HasFDerivAt (fun x => ft a t ‖x‖) ((ct t ‖x‖ * PD a ‖x‖) • (1 / (2 * ‖x‖)) • 2 • (innerSL ℝ) x) x
    rw [this.fderiv]; simp [ee,EuclideanSpace.inner_single_right,-mul_eq_mul_left_iff]; /-> ⊢ ct t ‖x‖ * PD a ‖x‖ * (‖x‖⁻¹ * 2⁻¹ * (2 * x.ofLp k)) = ct t ‖x‖ * PD a ‖x‖ * (x.ofLp k / ‖x‖) -/ ring
  have u : Cv (fun t (x : Space) => ct t ‖x‖) fun x => io ‖x‖ := ⟨by fun_prop,⟨fun _ => 1,by fun_prop,fun t x => by simpa using ctb t ‖x‖ 1⟩,fun x => ctl _⟩
  have v : Cv (fun _ (x : Space) => x k/‖x‖) fun x => x k/‖x‖ := ⟨by fun_prop,⟨fun _ => 1,by fun_prop,fun t x => by rw [abs_div,abs_norm]; exact div_le_one_of_le₀ (PiLp.norm_apply_le x k) (norm_nonneg _)⟩,fun x => tendsto_const_nhds⟩
  --> v : Cv (fun x x_1 => x_1.ofLp k / ‖x_1‖) fun x => x.ofLp k / ‖x‖
  simp only [fderiv_fun_mul ((S _).differentiable (by simp) _) ((Ys m).differentiable (by simp) _),ContinuousLinearMap.add_apply,ContinuousLinearMap.smul_apply,D,smul_eq_mul]
  --> ⊢ Cv (fun t x => ft a t ‖x‖ * (fderiv ℝ (Y m) x) (ee k) + Y m x * (ct t ‖x‖ * PD a ‖x‖ * (x.ofLp k / ‖x‖))) (gorb a m k)
  exact (C.mul (.c ((evd _).1.cd.clm_apply continuous_const))).add ((Cv.c (evc _)).mul ((u.mul (.c ((PDc a).comp continuous_norm))).mul v))
lemma Ap.sh {F f g R} (h : Ap F f g R) (c : Space) {S} (l : R+‖c‖≤S) : Ap (fun t x => F t (x-c)) (fun x => f (x-c)) (fun k x => g k (x-c)) S := by
  have cp {G : ℕ → Space → ℝ} {f} (h : Cv G f) : Cv (fun t x => G t (x-c)) fun x => f (x-c) := by
    obtain ⟨B,b,q⟩ := h.b
    --> B : Space → ℝ;  b : Continuous B;  q : ∀ (t : ℕ) (x : Space), |G t x| ≤ B x
    exact ⟨fun t => (h.m t).comp (by fun_prop),⟨fun x => B (x-c),by fun_prop,fun t x => q t _⟩,fun x => h.l _⟩
  exact ⟨fun t => (h.s t).comp (by fun_prop),fun t x k => h.z t _ (by linarith [norm_sub_norm_le x c]),cp h.c,fun k => by simpa only [sub_eq_add_neg,fderiv_comp_add_right] using cp (h.d k)⟩
lemma hm (k : ℕ) : HI dr (fun r => r^k) (mom k) := ⟨((continuous_pow k).intervalIntegrable _ _).1,by rw [←drI]; /-> ⊢ ∫ (r : ℝ) in 0..3.55, r ^ k = mom k -/ simp [mom]⟩
lemma hmm (c : ℕ → ℕ → ℝ) (k : ℕ) : HI dr (fun r => ∑ i ∈ Finset.range 30, ∑ j ∈ Finset.range 30, c i j*r^(i+j+k)) (∑ i ∈ Finset.range 30, ∑ j ∈ Finset.range 30, c i j*mom (i+j+k)) := .sum' _ fun i _ => .sum' _ fun j _ => (hm _).cm _
macro "dbl" : tactic => `(tactic| (rw [Finset.sum_mul_sum]; simp only [Finset.mul_sum]; sc i; sc j; ring))
lemma Port (F : Facts) {a b : ℕ} (ha : a<5) (hb : b<5) (e : a/3=b/3) : ∫ r, r^(2*(a/3)+2)*(PP a r*PP b r) ∂dr=if a=b then 1 else 0 := by
  have G (c d) : HI dr (fun r => r^(2*(a/3)+2)*((∑ i ∈ Finset.range 30, raw c i*r^i)*∑ i ∈ Finset.range 30, raw d i*r^i)) (GG (a/3) c d) := (hmm (fun i j => raw c i*raw d j) (2*(a/3)+2)).to (fun r => by dbl) rfl
  refine (((HI.sum' (Finset.range 5) fun c _ => HI.sum' (Finset.range 5) fun d _ => (G c d).cm (TT a c*TT b d)).cm (√(nr a)*√(nr b))⁻¹).eq fun r => ?_).trans ?_
  --> r : ℝ
  --> ⊢ … = (√(nr a) * √(nr b))⁻¹ * ∑ i ∈ Finset.range 5, ∑ i_1 ∈ Finset.range 5, TT a i * TT b i_1 * (r ^ (2 * (a / 3) + 2) * ((∑ i_2 ∈ Finset.range 30, raw i i_2 * r ^ i_2) * ∑ i ∈ Finset.range 30, raw i_1 i * r ^ i))
  · simp only [PPe,Finset.sum_range (n:=5),Fin.sum_univ_five]; ring
  --> ⊢ (√(nr a) * √(nr b))⁻¹ * ∑ i ∈ Finset.range 5, ∑ i_1 ∈ Finset.range 5, TT a i * TT b i_1 * GG (a / 3) i i_1 = if a = b then 1 else 0
  split_ifs with h
  --> h : a = b
  --> ⊢ (√(nr a) * √(nr b))⁻¹ * ∑ i ∈ Finset.range 5, ∑ i_1 ∈ Finset.range 5, TT a i * TT b i_1 * GG (a / 3) i i_1 = 1
  · subst h; rw [mul_self_sqrt (F.1 a ha).le]; /-> hb : a < 5;  e : a / 3 = a / 3  ⊢ (nr a)⁻¹ * ∑ i ∈ Finset.range 5, ∑ i_1 ∈ Finset.range 5, TT a i * TT a i_1 * GG (a / 3) i i_1 = 1 -/ exact inv_mul_cancel₀ (F.1 a ha).ne'
  --> h : ¬a = b
  --> ⊢ (√(nr a) * √(nr b))⁻¹ * ∑ i ∈ Finset.range 5, ∑ i_1 ∈ Finset.range 5, TT a i * TT b i_1 * GG (a / 3) i i_1 = 0
  have S (l c d) : GG l c d=GG l d c := by unfold GG; rw [Finset.sum_comm]; sc i; sc j; rw [add_comm j i]; /-> i : ℕ;  x✝¹ : i ∈ Finset.range 30;  j : ℕ;  x✝ : j ∈ Finset.range 30  ⊢ raw c j * raw d i * mom (i + j + (2 * l + 2)) = raw d i * raw c j * mom (i + j + (2 * l + 2)) -/ ring
  apply mul_eq_zero_of_right; clear G
  --> ⊢ ∑ i ∈ Finset.range 5, ∑ i_1 ∈ Finset.range 5, TT a i * TT b i_1 * GG (a / 3) i i_1 = 0
  interval_cases a <;> interval_cases b <;> first | omega | (simp [Finset.sum_range_succ,TT,S 0 1 0,S 0 2 0,S 0 2 1,S 1 4 3] <;> ring)
lemma bo (a m) : BC (orb a m) := (bcut _ (PPc a)).mulc (evc _)
lemma oz (a m) {x : Space} (h : 3.55<‖x‖) : orb a m x=0 := by simp [orb,cut,h.not_ge]
lemma Yh (m) (r : ℝ) (x) : Y m (r•x)=r^an m*Y m x := by simp only [Yv]; /-> ⊢ ka (an m) * ![1, (r • x).ofLp 0, (r • x).ofLp 1, (r • x).ofLp 2] m = r ^ an m * (ka (an m) * ![1, x.ofLp 0, x.ofLp 1, x.ofLp 2] m) -/ fin_cases m <;> simp [an] <;> ring
def ra : Fin 9 → ℕ := ![0,1,2,3,3,3,4,4,4]
def am : Fin 9 → Fin 4 := ![0,0,0,1,2,3,1,2,3]
lemma ram : ∀ o, ra o<5 ∧ an (am o)=ra o/3 := by decide
def ob (o) := orb (ra o) (am o)
lemma bob (o) : BC (ob o) := bo _ _
lemma oo (F : Facts) (o p) : ∫ x, ob o x*ob p x=if o=p then 1 else 0 := by
  rw [polar ((bob o).mul (bob p)).int (R:=3.55) (by norm_num) (fun x h => by simp [ob,oz _ _ h]) 0 (fun r => r^(an (am o)+an (am p)+2)*(PP (ra o) r*PP (ra p) r)*if am o=am p then 1 else 0) fun r a b _ => by
    --> r : ℝ;  a : 0 < r;  b : r < 3.55;  x✝ : r ≠ 0
    --> ⊢ r ^ 2 * ∫ (w : ↑Sp), ob o (r • ↑w) * ob p (r • ↑w) ∂dω = r ^ (an (am o) + an (am p) + 2) * (PP (ra o) r * PP (ra p) r) * if am o = am p then 1 else 0
    rw [((YY (am o) (am p)).cm (r^(an (am o)+an (am p))*(PP (ra o) r*PP (ra p) r))).eq fun w => by simp only [ob,orb,cut,nsm a,if_pos b.le,Yh]; ring]; /-> ⊢ r ^ 2 * (r ^ (an (am o) + an (am p)) * (PP (ra o) r * PP (ra p) r) * if am o = am p then 1 else 0) = … -/ ring]
  --> ⊢ (∫ (r : ℝ) in 0..3.55, r ^ (an (am o) + an (am p) + 2) * (PP (ra o) r * PP (ra p) r) * if am o = am p then 1 else 0) = if o = p then 1 else 0
  have k : ∀ o p, am o=am p → (o=p ↔ ra o=ra p) := by decide
  by_cases e : am o=am p
  --> e : am o = am p
  · simp only [←e,if_true,mul_one,←two_mul,(ram o).2,k o p e,drI]
    --> ⊢ ∫ (r : ℝ), r ^ (2 * (ra o / 3) + 2) * (PP (ra o) r * PP (ra p) r) ∂dr = if ra o = ra p then 1 else 0
    exact Port F (ram o).1 (ram p).1 (by rw [←(ram o).2,e,(ram p).2])
  --> e : ¬am o = am p
  · simp [e,show o≠p from fun h => e (h ▸ rfl)]
lemma Yd (m x k) : fderiv ℝ (Y m) x (ee k)=if m=k.succ then ka 1 else 0 := by
  induction m using Fin.cases with
  --> ⊢ (fderiv ℝ (Y 0) x) (ee k) = if 0 = k.succ then ka 1 else 0
  | zero => rw [funext (Yv 0)]; /-> ⊢ (fderiv ℝ (fun x => ka (an 0) * ![1, x.ofLp 0, x.ofLp 1, x.ofLp 2] 0) x) (ee k) = if 0 = k.succ then ka 1 else 0 -/ simp [(Fin.succ_ne_zero k).symm]
  | succ j =>
    --> j : Fin 3  ⊢ (fderiv ℝ (Y j.succ) x) (ee k) = if j.succ = k.succ then ka 1 else 0
    have : Y j.succ=(ka 1•EuclideanSpace.proj j : Space →L[ℝ] ℝ) := by ext x; rw [Yv]; /-> ⊢ ka (an j.succ) * ![1, x.ofLp 0, x.ofLp 1, x.ofLp 2] j.succ = (ka 1 • EuclideanSpace.proj j) x -/ fin_cases j <;> simp [an]
    rw [this,ContinuousLinearMap.fderiv]; /-> ⊢ (ka 1 • EuclideanSpace.proj j) (ee k) = if j.succ = k.succ then ka 1 else 0 -/ simp [ee]
lemma okin (a m) (e : an m=a/3) : ∑ k, ∫ x, gorb a m k x*gorb a m k x=kin a := by
  have b (k) := ((apo a m).d k).bc fun t => dz ((apo a m).z t) _
  --> b : ∀ (k : Fin 3), BC (gorb a m k)
  have I := HI.sum fun k => hi ((b k).mul (b k)).int
  --> I : HI volume (fun x => ∑ i, gorb a m i x * gorb a m i x) (∑ i, ∫ (x : Space), gorb a m i x * gorb a m i x)
  rw [←I.2,polar I.1 (R:=3.55) (by norm_num) (fun x h => by simp [gorb,cut,io,h.not_ge,h.not_gt]) 0 (fun r => r^(2*an m)*((r*PD a r+an m*PP a r)^2+2*an m*PP a r^2)),drI,e]
  --> ⊢ ∫ (r : ℝ), r ^ (2 * (a / 3)) * ((r * PD a r + ↑(a / 3) * PP a r) ^ 2 + 2 * ↑(a / 3) * PP a r ^ 2) ∂dr = kin a
  · refine (hmm _ _).eq fun r => ?_
    --> r : ℝ
    --> ⊢ … = ∑ i ∈ Finset.range 30, ∑ j ∈ Finset.range 30, co a i * co a j * (↑(i + a / 3) * ↑(j + a / 3) + 2 * ↑(a / 3)) * r ^ (i + j + 2 * (a / 3))
    have : r*PD a r+(a/3:ℕ)*PP a r=∑ i ∈ Finset.range 30, co a i*(i+a/3:ℕ)*r^i := by
      simp only [PD,PP,Finset.mul_sum,←Finset.sum_add_distrib]; sc i; /-> i : ℕ;  x✝ : i ∈ Finset.range 30  ⊢ r * (co a i * (↑i * r ^ (i - 1))) + ↑(a / 3) * (co a i * r ^ i) = co a i * ↑(i + a / 3) * r ^ i -/ cases i <;> simp <;> ring
    rw [this,PP,sq,sq,Finset.sum_mul_sum,Finset.sum_mul_sum]; simp only [Finset.mul_sum,←Finset.sum_add_distrib]; sc i; sc j; /-> i : ℕ;  x✝¹ : i ∈ Finset.range 30;  j : ℕ;  x✝ : j ∈ Finset.range 30  ⊢ r ^ (2 * (a / 3)) * (co a i * ↑(i + a / 3) * r ^ i * (co a j * ↑(j + a / 3) * r ^ j) + 2 * ↑(a / 3) * (co a i * r ^ i * (co a j * r ^ j))) = … -/ ring
  --> ⊢ ∀ (r : ℝ), 0 < r → r < 3.55 → r ≠ 0 → r ^ 2 * ∫ (w : ↑Sp), ∑ i, gorb a m i (r • ↑w) * gorb a m i (r • ↑w) ∂dω = r ^ (2 * an m) * ((r * PD a r + ↑(an m) * PP a r) ^ 2 + 2 * ↑(an m) * PP a r ^ 2)
  intro r p q _
  --> r : ℝ;  p : 0 < r;  q : r < 3.55;  a✝ : r ≠ 0
  rw [(((YY m m).cm (r^(2*an m)*PD a r^2+2*an m*r*PP a r*PD a r)).add (sH fun _ => an m*ka 1^2*PP a r^2)).eq fun w => ?_]
  --> ⊢ r ^ 2 * (((r ^ (2 * an m) * PD a r ^ 2 + 2 * ↑(an m) * r * PP a r * PD a r) * if m = m then 1 else 0) + ∫ (w : ↑Sp), ↑(an m) * ka 1 ^ 2 * PP a r ^ 2 ∂dω) = …
  · rw [integral_const,smass,ka2]; unfold an; /-> ⊢ r ^ 2 * (((r ^ (2 * if m = 0 then 0 else 1) * PD a r ^ 2 + 2 * ↑(if m = 0 then 0 else 1) * r * PP a r * PD a r) * if m = m then 1 else 0) + (4 * π) • (↑(if m = 0 then 0 else 1) * ((2 * ↑1 + 1) / (4 * π)) * PP a r ^ 2)) = r ^ (2 * if m = 0 then 0 else 1) * ((r * PD a r + ↑(if m = 0 then 0 else 1) * PP a r) ^ 2 + 2 * ↑(if m = 0 then 0 else 1) * PP a r ^ 2) -/ split_ifs <;> first | contradiction | (simp; field_simp <;> (try simp) <;> ring_nf <;> simp)
  --> w : ↑Sp
  --> ⊢ … = (r ^ (2 * an m) * PD a r ^ 2 + 2 * ↑(an m) * r * PP a r * PD a r) * (Y m ↑w * Y m ↑w) + ↑(an m) * ka 1 ^ 2 * PP a r ^ 2
  have s := s1 w
  --> s : (↑w).ofLp 0 ^ 2 + (↑w).ofLp 1 ^ 2 + (↑w).ofLp 2 ^ 2 = 1
  simp only [gorb,Yd,Yh,cut,nsm p,if_pos q.le,io,mem_Ioo,p,q,and_self,if_true,PiLp.smul_apply,smul_eq_mul,mul_div_cancel_left₀ _ p.ne',Fin.sum_univ_three]
  linear_combination (norm:=skip) (r^an m*Y m w*PD a r)^2*s
  simp only [Yv]; fin_cases m <;> simp [an] <;> ring
lemma tri (p q : ℕ) : HI dr (fun r => r^p*∫ s in 0..r, s^q) (mom (p+(q+1))/(q+1)) ∧ HI dr (fun r => r^q*∫ s in r..3.55, s^p) (mom (p+(q+1))/(q+1)) := by
  constructor
  --> ⊢ HI dr (fun r => r ^ p * ∫ (s : ℝ) in 0..r, s ^ q) (mom (p + (q + 1)) / (↑q + 1))
  · exact ((hm (p+(q+1))).cm (1/(q+1))).to (fun r => by simp; ring) (by ring)
  --> ⊢ HI dr (fun r => r ^ q * ∫ (s : ℝ) in r..3.55, s ^ p) (mom (p + (q + 1)) / (↑q + 1))
  refine (((hm q).cm (mom p)).sub ((hm (p+(q+1))).cm (1/(p+1)))).to (fun r => ?_) ?_ <;> simp only [mom,integral_pow] <;> generalize (3.55:ℝ)=R
  --> r R : ℝ
  --> ⊢ r ^ q * ((R ^ (p + 1) - r ^ (p + 1)) / (↑p + 1)) = R ^ (p + 1) / (↑p + 1) * r ^ q - 1 / (↑p + 1) * r ^ (p + (q + 1))
  · ring
  --> R : ℝ
  --> ⊢ R ^ (p + 1) / (↑p + 1) * (R ^ (q + 1) / (↑q + 1)) - 1 / (↑p + 1) * (R ^ (p + (q + 1) + 1) / (↑(p + (q + 1)) + 1)) = R ^ (p + (q + 1) + 1) / (↑(p + (q + 1)) + 1) / (↑q + 1)
  · push_cast; field_simp; /-> ⊢ R ^ (p + 1) * R ^ (q + 1) * (↑p + (↑q + 1) + 1) - (↑q + 1) * R ^ (p + (q + 1) + 1) = (↑p + 1) * R ^ (p + (q + 1) + 1) -/ ring
def Kn (n : ℕ) (f g : ℝ → ℝ) (p : Space×Space) := ‖p.1-p.2‖⁻¹*(cut 3.55 f p.1*cut 3.55 g p.2*inner ℝ p.1 p.2^n)
def hf (n u v : ℕ) := k1 n*(mom (u+1+(v+2*n+2+1))/((v+2*n+2:ℕ)+1))+k2 n*(mom (u+3+(v+4+1))/((v+4:ℕ)+1))
lemma Kmono {n} (hn : n≤2) (u v : ℕ) : HI (volume.prod volume) (Kn n (·^u) (·^v)) ((4*π)^2*(hf n u v+hf n v u)) := by
  have I := sC.two (((bcut 3.55 (continuous_pow u)).ten (bcut 3.55 (continuous_pow v))).mulc (g:=fun p => inner ℝ p.1 p.2^n) (by fun_prop)) (c:=fun x => x) continuous_id
  --> I : Integrable (fun p => ‖p.1 - p.2‖⁻¹ * (cut 3.55 (fun a => a ^ u) p.1 * cut 3.55 (fun a => a ^ v) p.2 * inner ℝ p.1 p.2 ^ n)) (volume.prod volume)
  unfold Kn; refine ⟨I,?_⟩
  --> ⊢ ∫ (x : Space × Space), (fun p => ‖p.1 - p.2‖⁻¹ * (cut 3.55 (fun x => x ^ u) p.1 * cut 3.55 (fun x => x ^ v) p.2 * inner ℝ p.1 p.2 ^ n)) x ∂volume.prod volume = (4 * π) ^ 2 * (hf n u v + hf n v u)
  have J := I.integral_prod_left
  --> J : Integrable (fun x => ∫ (y : Space), ‖(x, y).1 - (x, y).2‖⁻¹ * (cut 3.55 (fun a => a ^ u) (x, y).1 * cut 3.55 (fun a => a ^ v) (x, y).2 * inner ℝ (x, y).1 (x, y).2 ^ n)) volume
  rw [integral_prod _ I]
  --> ⊢ ∫ (x : Space) (y : Space), ‖(x, y).1 - (x, y).2‖⁻¹ * (cut 3.55 (fun a => a ^ u) (x, y).1 * cut 3.55 (fun a => a ^ v) (x, y).2 * inner ℝ (x, y).1 (x, y).2 ^ n) = (4 * π) ^ 2 * (hf n u v + hf n v u)
  have e (x : Space) : ∫ y, ‖x-y‖⁻¹*(cut 3.55 (·^u) x*cut 3.55 (·^v) y*inner ℝ x y^n)=cut 3.55 (·^u) x*pot (fun y => cut 3.55 (·^v) y*inner ℝ x y^n) x := by
    rw [pot,←integral_const_mul]; congr 1; ext y; rw [norm_sub_rev]; /-> y : Space  ⊢ ‖y - x‖⁻¹ * … = cut 3.55 (fun x => x ^ u) x * (‖y - x‖⁻¹ * (cut 3.55 (fun x => x ^ v) y * inner ℝ x y ^ n)) -/ ring
  simp only [e] at J ⊢
  --> J : Integrable (fun x => cut 3.55 (fun a => a ^ u) x * pot (fun y => cut 3.55 (fun a => a ^ v) y * inner ℝ x y ^ n) x) volume
  --> ⊢ ∫ (x : Space), cut 3.55 (fun a => a ^ u) x * pot (fun y => cut 3.55 (fun a => a ^ v) y * inner ℝ x y ^ n) x = (4 * π) ^ 2 * (hf n u v + hf n v u)
  refine Eq.trans ?_ (((((tri (u+1) (v+2*n+2)).1.cm (k1 n)).add ((tri (u+3) (v+4)).1.cm (k2 n))).add (((tri (v+1) (u+2*n+2)).2.cm (k1 n)).add ((tri (v+3) (u+4)).2.cm (k2 n)))).cm ((4*π)^2)).2
  --> ⊢ … = ∫ (x : ℝ), (fun x => (4 * π) ^ 2 * (k1 n * (x ^ (u + 1) * ∫ (s : ℝ) in 0..x, s ^ (v + 2 * n + 2)) + k2 n * (x ^ (u + 3) * ∫ (s : ℝ) in 0..x, s ^ (v + 4)) + (k1 n * (x ^ (u + 2 * n + 2) * ∫ (s : ℝ) in x..3.55, s ^ (v + 1)) + k2 n * (x ^ (u + 4) * ∫ (s : ℝ) in x..3.55, s ^ (v + 3))))) x ∂dr
  rw [←drI]; refine polar J (by norm_num) (fun x h => by simp [cut,h.not_ge]) 0 _ fun r p q _ => ?_
  --> r : ℝ;  p : 0 < r;  q : r < 3.55;  x✝ : r ≠ 0
  --> ⊢ r ^ 2 * ∫ (w : ↑Sp), cut 3.55 (fun a => a ^ u) (r • ↑w) * pot (fun y => cut 3.55 (fun a => a ^ v) y * inner ℝ (r • ↑w) y ^ n) (r • ↑w) ∂dω = (4 * π) ^ 2 * (k1 n * (r ^ (u + 1) * ∫ (s : ℝ) in 0..r, s ^ (v + 2 * n + 2)) + k2 n * (r ^ (u + 3) * ∫ (s : ℝ) in 0..r, s ^ (v + 4)) + (k1 n * (r ^ (u + 2 * n + 2) * ∫ (s : ℝ) in r..3.55, s ^ (v + 1)) + k2 n * (r ^ (u + 4) * ∫ (s : ℝ) in r..3.55, s ^ (v + 3))))
  have k (w : Sp) := newtin (R:=3.55) (continuous_pow v) (x:=r•w.1) (by rwa [nsm p]) (by rw [nsm p]; exact q.le) hn
  --> k : ∀ (w : ↑Sp), pot (fun y => cut 3.55 (fun a => a ^ v) y * inner ℝ (r • ↑w) y ^ n) (r • ↑w) = 4 * π * ((∫ (s : ℝ) in 0..‖r • ↑w‖, k1 n / ‖r • ↑w‖ * (s ^ v * s ^ (2 * n + 2)) + k2 n * ‖r • ↑w‖ * (s ^ v * s ^ 4)) + ∫ (s : ℝ) in ‖r • ↑w‖..3.55, k1 n * ‖r • ↑w‖ ^ (2 * n) * (s ^ v * s ^ 1) + k2 n * ‖r • ↑w‖ ^ 2 * (s ^ v * s ^ 3))
  have l (a b c d : ℝ) (i j : ℕ) : ∫ s in a..b, c*s^i+d*s^j=c*(∫ s in a..b, s^i)+d*∫ s in a..b, s^j := by
    rw [intervalIntegral.integral_add (Continuous.intervalIntegrable (by fun_prop) _ _) (Continuous.intervalIntegrable (by fun_prop) _ _)]; /-> ⊢ (∫ (x : ℝ) in a..b, c * x ^ i) + ∫ (x : ℝ) in a..b, d * x ^ j = … -/ simp
  simp only [k]; simp only [cut,nsm p,if_pos q.le,integral_const,smass,smul_eq_mul,←pow_add,l,←add_assoc]; field_simp; ring
lemma prP (a b r) : PP a r*PP b r=∑ k ∈ Finset.range 60, pr a b k*r^k := by
  rw [PP,PP,Finset.sum_mul_sum]; simp only [pr,Finset.sum_mul]; symm
  --> ⊢ ∑ k ∈ Finset.range 60, ∑ x ∈ Finset.range 30, ∑ i ∈ Finset.range 30, (if x + i = k then co a x * co b i else 0) * r ^ k = ∑ i ∈ Finset.range 30, ∑ j ∈ Finset.range 30, co a i * r ^ i * (co b j * r ^ j)
  rw [Finset.sum_comm]; refine Finset.sum_congr rfl fun i p => ?_
  --> i : ℕ;  p : i ∈ Finset.range 30
  --> ⊢ ∑ x ∈ Finset.range 60, ∑ i_1 ∈ Finset.range 30, (if i + i_1 = x then co a i * co b i_1 else 0) * r ^ x = …
  rw [Finset.sum_comm]; refine Finset.sum_congr rfl fun j q => ?_
  --> j : ℕ;  q : j ∈ Finset.range 30
  --> ⊢ ∑ x ∈ Finset.range 60, (if i + j = x then co a i * co b j else 0) * r ^ x = co a i * r ^ i * (co b j * r ^ j)
  simp at p q; simp [show i+j<60 by omega]; /-> p : i < 30;  q : j < 30  ⊢ co a i * co b j * r ^ (i + j) = co a i * r ^ i * (co b j * r ^ j) -/ ring
lemma Ktwo (a b c d u v : ℕ) {n} (hn : n≤2) : HI (volume.prod volume) (Kn n (fun r => r^u*(PP a r*PP b r)) (fun r => r^v*(PP c r*PP d r))) ((4*π)^2*two a b c d u v n) := by
  refine (HI.sum' (Finset.range 60) fun i _ => HI.sum' (Finset.range 60) fun j _ => (Kmono hn (i+u) (j+v)).cm (pr a b i*pr c d j)).to (fun p => ?_) ?_
  --> p : Space × Space
  --> ⊢ Kn n … (fun r => r ^ v * (PP c r * PP d r)) p = ∑ i ∈ Finset.range 60, ∑ i_1 ∈ Finset.range 60, pr a b i * pr c d i_1 * Kn n (fun x => x ^ (i + u)) (fun x => x ^ (i_1 + v)) p
  · simp only [Kn,cut,prP]; split_ifs
    --> h✝¹ : ‖p.1‖ ≤ 3.55;  h✝ : ‖p.2‖ ≤ 3.55
    --> ⊢ ‖p.1 - p.2‖⁻¹ * ((‖p.1‖ ^ u * ∑ k ∈ Finset.range 60, pr a b k * ‖p.1‖ ^ k) * (‖p.2‖ ^ v * ∑ k ∈ Finset.range 60, pr c d k * ‖p.2‖ ^ k) * inner ℝ p.1 p.2 ^ n) = ∑ x ∈ Finset.range 60, ∑ x_1 ∈ Finset.range 60, pr a b x * pr c d x_1 * (‖p.1 - p.2‖⁻¹ * (‖p.1‖ ^ (x + u) * ‖p.2‖ ^ (x_1 + v) * inner ℝ p.1 p.2 ^ n))
    · simp only [Finset.mul_sum,Finset.sum_mul]; rw [Finset.sum_comm]; sc i; sc j; /-> i : ℕ;  x✝¹ : i ∈ Finset.range 60;  j : ℕ;  x✝ : j ∈ Finset.range 60  ⊢ ‖p.1 - p.2‖⁻¹ * (‖p.1‖ ^ u * (pr a b i * ‖p.1‖ ^ i) * (‖p.2‖ ^ v * (pr c d j * ‖p.2‖ ^ j)) * inner ℝ p.1 p.2 ^ n) = pr a b i * pr c d j * (‖p.1 - p.2‖⁻¹ * (‖p.1‖ ^ (i + u) * ‖p.2‖ ^ (j + v) * inner ℝ p.1 p.2 ^ n)) -/ ring
    --> h✝¹ : ‖p.1‖ ≤ 3.55;  h✝ : ¬‖p.2‖ ≤ 3.55
    --> ⊢ ‖p.1 - p.2‖⁻¹ * ((‖p.1‖ ^ u * ∑ k ∈ Finset.range 60, pr a b k * ‖p.1‖ ^ k) * 0 * inner ℝ p.1 p.2 ^ n) = ∑ x ∈ Finset.range 60, ∑ x_1 ∈ Finset.range 60, pr a b x * pr c d x_1 * (‖p.1 - p.2‖⁻¹ * (‖p.1‖ ^ (x + u) * 0 * inner ℝ p.1 p.2 ^ n))
    all_goals simp
  --> ⊢ ∑ i ∈ Finset.range 60, ∑ i_1 ∈ Finset.range 60, pr a b i * pr c d i_1 * ((4 * π) ^ 2 * (hf n (i + u) (i_1 + v) + hf n (i_1 + v) (i + u))) = (4 * π) ^ 2 * two a b c d u v n
  have H (a b c d u v) : half a b c d u v n=∑ i ∈ Finset.range 60, ∑ j ∈ Finset.range 60, pr a b i*pr c d j*hf n (i+u) (j+v) := by
    simp only [half,sla,hf,Finset.mul_sum,←Finset.sum_add_distrib,←add_assoc]; sc i; sc j; ring
  rw [two,H,H,Finset.sum_comm (f:=fun i j => pr c d i*pr a b j*hf n (i+v) (j+u))]
  --> ⊢ … = (4 * π) ^ 2 * (∑ i ∈ Finset.range 60, ∑ j ∈ Finset.range 60, pr a b i * pr c d j * hf n (i + u) (j + v) + ∑ y ∈ Finset.range 60, ∑ x ∈ Finset.range 60, pr c d x * pr a b y * hf n (x + v) (y + u))
  simp only [Finset.mul_sum,←Finset.sum_add_distrib]; sc i; sc j; /-> i : ℕ;  x✝¹ : i ∈ Finset.range 60;  j : ℕ;  x✝ : j ∈ Finset.range 60  ⊢ pr a b i * pr c d j * ((4 * π) ^ 2 * (hf n (i + u) (j + v) + hf n (j + v) (i + u))) = (4 * π) ^ 2 * (… + pr c d j * pr a b i * hf n (j + v) (i + u)) -/ ring
lemma gam (x y : Space) : ∑ o, ob o x*ob o y=∑ a ∈ Finset.range 5, oc a/(4*π)*(cut 3.55 (PP a) x*cut 3.55 (PP a) y*inner ℝ x y^(a/3)) := by
  have this (o) : ob o x*ob o y=ka (an (am o))^2*(cut 3.55 (PP (ra o)) x*cut 3.55 (PP (ra o)) y*![1,x 0,x 1,x 2] (am o)*![1,y 0,y 1,y 2] (am o)) := by simp only [ob,orb,Yv]; /-> ⊢ cut 3.55 (PP (ra o)) x * (ka (an (am o)) * …) * (cut 3.55 (PP (ra o)) y * (ka (an (am o)) * …)) = ka (an (am o)) ^ 2 * (cut 3.55 (PP (ra o)) x * cut 3.55 (PP (ra o)) y * ![1, x.ofLp 0, x.ofLp 1, x.ofLp 2] (am o) * ![1, y.ofLp 0, y.ofLp 1, y.ofLp 2] (am o)) -/ ring
  simp only [this,ka2]; simp [Fin.sum_univ_succ,Finset.sum_range_succ,ra,am,an,oc,PiLp.inner_apply]; ring
def rho (x) := ∑ o, ob o x*ob o x
def rh (r : ℝ) := ∑ a ∈ Finset.range 5, oc a/(4*π)*(r^(2*(a/3))*(PP a r*PP a r))
lemma rhc : Continuous rh := by unfold rh; /-> ⊢ Continuous fun r => ∑ a ∈ Finset.range 5, oc a / (4 * π) * (r ^ (2 * (a / 3)) * (PP a r * PP a r)) -/ fun_prop
lemma rhoe : rho=cut 3.55 rh := by
  ext x; simp only [rho,gam,cut,rh,real_inner_self_eq_norm_sq]; split_ifs
  --> x : Space;  h✝ : ‖x‖ ≤ 3.55
  --> ⊢ ∑ x_1 ∈ Finset.range 5, oc x_1 / (4 * π) * (PP x_1 ‖x‖ * PP x_1 ‖x‖ * (‖x‖ ^ 2) ^ (x_1 / 3)) = ∑ a ∈ Finset.range 5, oc a / (4 * π) * (‖x‖ ^ (2 * (a / 3)) * (PP a ‖x‖ * PP a ‖x‖))
  · sc a; /-> a : ℕ;  x✝ : a ∈ Finset.range 5  ⊢ oc a / (4 * π) * (PP a ‖x‖ * PP a ‖x‖ * (‖x‖ ^ 2) ^ (a / 3)) = … -/ ring
  --> x : Space;  h✝ : ¬‖x‖ ≤ 3.55
  --> ⊢ ∑ x_1 ∈ Finset.range 5, oc x_1 / (4 * π) * (0 * 0 * (‖x‖ ^ 2) ^ (x_1 / 3)) = 0
  · simp
lemma nrho (F : Facts) : Nw rho 3.55 9 := by
  have := nw (R:=3.55) (by norm_num) rhc
  --> this : Nw (cut 3.55 rh) 3.55 (∫ (x : Space), cut 3.55 rh x)
  rwa [←rhoe,show ∫ x, rho x=9 by unfold rho; rw [isum fun o => ((bob o).mul (bob o)).int]; simp [oo F]] at this
lemma rhoV : pot rho 0=EV := by
  rw [rhoe,pot0 (by norm_num) rhc,drI,←integral_const_mul]
  --> ⊢ ∫ (a : ℝ), 4 * π * (a * rh a) ∂dr = EV
  refine (HI.sum' (Finset.range 5) fun a _ => (hmm (fun i j => co a i*co a j) (2*(a/3)+1)).cm (oc a)).eq fun r => ?_
  --> r : ℝ
  --> ⊢ 4 * π * (r * rh r) = ∑ i ∈ Finset.range 5, oc i * ∑ i_1 ∈ Finset.range 30, ∑ j ∈ Finset.range 30, co i i_1 * co i j * r ^ (i_1 + j + (2 * (i / 3) + 1))
  rw [rh,Finset.mul_sum,Finset.mul_sum]; sc a; rw [PP,Finset.sum_mul_sum]; simp only [Finset.mul_sum]; sc i; sc j; field_simp; /-> a : ℕ;  x✝² : a ∈ Finset.range 5;  i : ℕ;  x✝¹ : i ∈ Finset.range 30;  j : ℕ;  x✝ : j ∈ Finset.range 30  ⊢ r * oc a * r ^ (2 * (a / 3)) * co a i * r ^ i * co a j * r ^ j = oc a * co a i * co a j * r ^ (i + j + (2 * (a / 3) + 1)) -/ ring
lemma rhoJ : DC rho rho=EJ := by
  unfold DC
  --> ⊢ ∫ (p : Space × Space), ‖p.1 - p.2‖⁻¹ * (rho p.1 * rho p.2) ∂volume.prod volume = EJ
  refine ((HI.sum' (Finset.range 5) fun a _ => HI.sum' (Finset.range 5) fun b _ => (Ktwo a a b b (2*(a/3)) (2*(b/3)) (Nat.zero_le 2)).cm (oc a/(4*π)*(oc b/(4*π)))).eq fun p => ?_).trans ?_
  --> p : Space × Space
  --> ⊢ ‖p.1 - p.2‖⁻¹ * (rho p.1 * rho p.2) = ∑ i ∈ Finset.range 5, ∑ i_1 ∈ Finset.range 5, oc i / (4 * π) * (oc i_1 / (4 * π)) * Kn 0 (fun r => r ^ (2 * (i / 3)) * (PP i r * PP i r)) (fun r => r ^ (2 * (i_1 / 3)) * (PP i_1 r * PP i_1 r)) p
  · simp only [rhoe,Kn,cut,rh]; split_ifs
    --> h✝¹ : ‖p.1‖ ≤ 3.55;  h✝ : ‖p.2‖ ≤ 3.55  ⊢ (long)
    · dbl
    --> h✝¹ : ‖p.1‖ ≤ 3.55;  h✝ : ¬‖p.2‖ ≤ 3.55
    --> ⊢ ‖p.1 - p.2‖⁻¹ * ((∑ a ∈ Finset.range 5, oc a / (4 * π) * (‖p.1‖ ^ (2 * (a / 3)) * (PP a ‖p.1‖ * PP a ‖p.1‖))) * 0) = ∑ x ∈ Finset.range 5, ∑ x_1 ∈ Finset.range 5, oc x / (4 * π) * (oc x_1 / (4 * π)) * (‖p.1 - p.2‖⁻¹ * (‖p.1‖ ^ (2 * (x / 3)) * (PP x ‖p.1‖ * PP x ‖p.1‖) * 0 * inner ℝ p.1 p.2 ^ 0))
    all_goals simp
  --> ⊢ ∑ i ∈ Finset.range 5, ∑ i_1 ∈ Finset.range 5, oc i / (4 * π) * (oc i_1 / (4 * π)) * ((4 * π) ^ 2 * two i i i_1 i_1 (2 * (i / 3)) (2 * (i_1 / 3)) 0) = EJ
  unfold EJ; sc a; sc b; /-> a : ℕ;  x✝¹ : a ∈ Finset.range 5;  b : ℕ;  x✝ : b ∈ Finset.range 5  ⊢ oc a / (4 * π) * (oc b / (4 * π)) * ((4 * π) ^ 2 * two a a b b (2 * (a / 3)) (2 * (b / 3)) 0) = oc a * oc b * two a a b b (2 * (a / 3)) (2 * (b / 3)) 0 -/ field_simp
lemma rhoK : ∑ o, ∑ p, DC (fun x => ob o x*ob p x) (fun x => ob p x*ob o x)=EK := by
  rw [←(HI.sum fun o => HI.sum fun p => hD ((bob o).mul (bob p)) ((bob p).mul (bob o))).2]
  --> ⊢ ∫ (x : Space × Space), (fun x => ∑ i, ∑ i_1, ‖x.1 - x.2‖⁻¹ * (ob i x.1 * ob i_1 x.1 * (ob i_1 x.2 * ob i x.2))) x ∂volume.prod volume = EK
  refine ((HI.sum' (Finset.range 5) fun a h => HI.sum' (Finset.range 5) fun b k => (Ktwo a b a b 0 0 (n:=a/3+b/3) (by simp at h k; omega)).cm (oc a/(4*π)*(oc b/(4*π)))).eq fun p => ?_).trans ?_
  --> p : Space × Space
  --> ⊢ ∑ i, ∑ i_1, ‖p.1 - p.2‖⁻¹ * (ob i p.1 * ob i_1 p.1 * (ob i_1 p.2 * ob i p.2)) = ∑ i ∈ Finset.range 5, ∑ i_1 ∈ Finset.range 5, oc i / (4 * π) * (oc i_1 / (4 * π)) * Kn (i / 3 + i_1 / 3) (fun r => r ^ 0 * (PP i r * PP i_1 r)) (fun r => r ^ 0 * (PP i r * PP i_1 r)) p
  · trans ‖p.1-p.2‖⁻¹*((∑ o, ob o p.1*ob o p.2)*∑ o, ob o p.1*ob o p.2)
    --> ⊢ … = ‖p.1 - p.2‖⁻¹ * ((∑ o, ob o p.1 * ob o p.2) * ∑ o, ob o p.1 * ob o p.2)
    · dbl
    --> ⊢ ‖p.1 - p.2‖⁻¹ * ((∑ o, ob o p.1 * ob o p.2) * ∑ o, ob o p.1 * ob o p.2) = …
    simp only [gam,Kn,cut]; split_ifs
    --> h✝¹ : ‖p.1‖ ≤ 3.55;  h✝ : ‖p.2‖ ≤ 3.55  ⊢ (long)
    · dbl
    --> h✝¹ : ‖p.1‖ ≤ 3.55;  h✝ : ¬‖p.2‖ ≤ 3.55
    --> ⊢ ‖p.1 - p.2‖⁻¹ * ((∑ x ∈ Finset.range 5, oc x / (4 * π) * (PP x ‖p.1‖ * 0 * inner ℝ p.1 p.2 ^ (x / 3))) * ∑ x ∈ Finset.range 5, oc x / (4 * π) * (PP x ‖p.1‖ * 0 * inner ℝ p.1 p.2 ^ (x / 3))) = ∑ x ∈ Finset.range 5, ∑ x_1 ∈ Finset.range 5, oc x / (4 * π) * (oc x_1 / (4 * π)) * (‖p.1 - p.2‖⁻¹ * (‖p.1‖ ^ 0 * (PP x ‖p.1‖ * PP x_1 ‖p.1‖) * 0 * inner ℝ p.1 p.2 ^ (x / 3 + x_1 / 3)))
    all_goals simp
  --> ⊢ ∑ i ∈ Finset.range 5, ∑ i_1 ∈ Finset.range 5, oc i / (4 * π) * (oc i_1 / (4 * π)) * ((4 * π) ^ 2 * two i i_1 i i_1 0 0 (i / 3 + i_1 / 3)) = EK
  unfold EK; sc a; sc b; /-> a : ℕ;  x✝¹ : a ∈ Finset.range 5;  b : ℕ;  x✝ : b ∈ Finset.range 5  ⊢ oc a / (4 * π) * (oc b / (4 * π)) * ((4 * π) ^ 2 * two a b a b 0 0 (a / 3 + b / 3)) = oc a * oc b * two a b a b 0 0 (a / 3 + b / 3) -/ field_simp
lemma Dsh {f g : Space → ℝ} (h : BC f) (k : BC g) (c) : DC (fun x => f (x-c)) (fun x => g (x-c))=DC f g := by
  rw [←(Dpot (h.sh c) (k.sh c)).2,←(Dpot h k).2]; simp only [potsh]; /-> ⊢ ∫ (x : Space), pot g (x - c) * f (x - c) = ∫ (x : Space), pot g x * f x -/ exact integral_sub_right_eq_self (fun x => pot g x*f x) c
def idx : Fin (233+1) ≃ Fin 2×Fin 13×Fin 9 := (finProdFinEquiv (m:=2) (n:=117)).symm.trans ((Equiv.refl _).prodCongr (finProdFinEquiv (m:=13) (n:=9)).symm)
lemma upper (F : Facts) {L : ℝ} (H : ∀ ψ, (molecule (233+1) 117 nuclei).IsState ψ → L≤(molecule (233+1) 117 nuclei).energy ψ) : L≤13*(ET-36*EV+2*EJ-EK) := by
  let f (A o x) := ob o (x-XX A)
  have b (A o) : BC (f A o) := (bob o).sh _
  have z {A B} (h : A≠B) (o p x) : f A o x*f B p x=0 := by
    by_cases l : 3.55<‖x-XX A‖
    --> l : 3.55 < ‖x - XX A‖
    · exact mul_eq_zero_of_left (oz _ _ l) _
    --> l : ¬3.55 < ‖x - XX A‖
    · exact mul_eq_zero_of_right _ (oz _ _ (by linarith [far' h x]))
  have O : ON (fun i => (idx i).1) fun i => f (idx i).2.1 (idx i).2.2 := ⟨fun i => b _ _,fun i j e => by
    --> i j : Fin (233 + 1);  e : (idx i).1 = (idx j).1
    --> ⊢ ∫ (x : Space), f (idx i).2.1 (idx i).2.2 x * f (idx j).2.1 (idx j).2.2 x = if i = j then 1 else 0
    simp only [←idx.injective.eq_iff (a:=i),Prod.ext_iff,e,true_and]
    --> ⊢ … = if (idx i).2.1 = (idx j).2.1 ∧ (idx i).2.2 = (idx j).2.2 then 1 else 0
    by_cases h : (idx i).2.1=(idx j).2.1
    --> h : (idx i).2.1 = (idx j).2.1
    · simp only [h,true_and]; rw [←oo F]; /-> ⊢ ∫ (x : Space), f (idx j).2.1 (idx i).2.2 x * f (idx j).2.1 (idx j).2.2 x = ∫ (x : Space), ob (idx i).2.2 x * ob (idx j).2.2 x -/ exact integral_sub_right_eq_self (fun x => ob _ x*ob _ x) _
    --> h : ¬(idx i).2.1 = (idx j).2.1
    · simp [z h,h]⟩
  have h := hartree H (R:=3.55+‖XX‖) (fun i j e => Fin.ext (by change i.1/117=j.1/117; omega)) O fun i => (apo (ra (idx i).2.2) (am (idx i).2.2)).sh (XX (idx i).2.1) (add_le_add le_rfl (norm_le_pi_norm XX _))
  --> h : L ≤ (1 / 2 * ∑ i, ∑ k, ∫ (x : Space), gorb (ra (idx i).2.2) (am (idx i).2.2) k (x - XX (idx i).2.1) * gorb (ra (idx i).2.2) (am (idx i).2.2) k (x - XX (idx i).2.1)) + 1 / 2 * ∑ i, ∑ j, JK (fun i => (idx i).1) (fun i => f (idx i).2.1 (idx i).2.2) i j - 18 * ∑ B, ∑ i, pot (fun x => f (idx i).2.1 (idx i).2.2 x * f (idx i).2.1 (idx i).2.2 x) (XX B) + 162 * SN
  have T (o c) : ∑ k, ∫ x, gorb (ra o) (am o) k (x-c)*gorb (ra o) (am o) k (x-c)=kin (ra o) := by
    rw [←okin _ _ (ram o).2]; sc k; /-> k : Fin 3;  x✝ : k ∈ Finset.univ  ⊢ … = ∫ (x : Space), gorb (ra o) (am o) k x * gorb (ra o) (am o) k x -/ exact integral_sub_right_eq_self (fun x => gorb _ _ k x*gorb _ _ k x) c
  have T' : ∑ o, kin (ra o)=ET := by simp [ET,Fin.sum_univ_succ,Finset.sum_range_succ,oc,ra]; /-> ⊢ kin 0 + (kin 1 + (kin 2 + (kin 3 + (kin 3 + (kin 3 + (kin 4 + (kin 4 + kin 4))))))) = kin 0 + kin 1 + kin 2 + 3 * kin 3 + 3 * kin 4 -/ ring
  have V (B A) : ∑ o, pot (fun x => f A o x*f A o x) (XX B)=9*‖XX B-XX A‖⁻¹+if B=A then EV else 0 := by
    trans pot (fun x => rho (x-XX A)) (XX B)
    --> ⊢ ∑ o, pot (fun x => f A o x * f A o x) (XX B) = pot (fun x => rho (x - XX A)) (XX B)
    · exact ((HI.sum fun o => hi (sC.sh ((b A o).mul (b A o)) (XX B))).eq fun x => Finset.mul_sum _ _ _).symm
    --> ⊢ pot (fun x => rho (x - XX A)) (XX B) = 9 * ‖XX B - XX A‖⁻¹ + if B = A then EV else 0
    rw [potsh]; split_ifs with e
    --> e : B = A  ⊢ pot rho (XX B - XX A) = 9 * ‖XX B - XX A‖⁻¹ + EV
    · simp [e,rhoV]
    --> e : ¬B = A  ⊢ pot rho (XX B - XX A) = 9 * ‖XX B - XX A‖⁻¹ + 0
    · rw [(nrho F).p _ (by linarith [far B A e]),add_zero]
  have J (A B) : ∑ o, ∑ p, DC (fun x => f A o x*f A o x) (fun x => f B p x*f B p x)=81*‖XX A-XX B‖⁻¹+if A=B then EJ else 0 := by
    have := Dsum (fun o => (b A o).mul (b A o)) (fun o => (b B o).mul (b B o)) (fun _ => 1) fun _ => 1
    --> this : (DC (fun x => ∑ i, 1 * (f A i x * f A i x)) fun x => ∑ i, 1 * (f B i x * f B i x)) = ∑ i, ∑ j, 1 * 1 * DC (fun x => f A i x * f A i x) fun x => f B j x * f B j x
    simp only [one_mul] at this; rw [←this]
    --> this : (DC (fun x => ∑ x_1, f A x_1 x * f A x_1 x) fun x => ∑ x_1, f B x_1 x * f B x_1 x) = ∑ x, ∑ x_1, DC (fun x_2 => f A x x_2 * f A x x_2) fun x => f B x_1 x * f B x_1 x
    --> ⊢ (DC (fun x => ∑ x_1, f A x_1 x * f A x_1 x) fun x => ∑ x_1, f B x_1 x * f B x_1 x) = …
    change DC (fun x => rho (x-XX A)) (fun x => rho (x-XX B))=_
    --> ⊢ (DC (fun x => rho (x - XX A)) fun x => rho (x - XX B)) = 81 * ‖XX A - XX B‖⁻¹ + if A = B then EJ else 0
    split_ifs with e
    --> e : A = B  ⊢ (DC (fun x => rho (x - XX A)) fun x => rho (x - XX B)) = 81 * ‖XX A - XX B‖⁻¹ + EJ
    · simp [e,Dsh (nrho F).b (nrho F).b,rhoJ]
    --> e : ¬A = B  ⊢ (DC (fun x => rho (x - XX A)) fun x => rho (x - XX B)) = 81 * ‖XX A - XX B‖⁻¹ + 0
    · rw [Dsep (nrho F) (nrho F) (by linarith [far A B e])]; /-> ⊢ 9 * 9 * ‖XX A - XX B‖⁻¹ = 81 * ‖XX A - XX B‖⁻¹ + 0 -/ ring
  have K (A B) : ∑ o, ∑ p, DC (fun x => f A o x*f B p x) (fun x => f B p x*f A o x)=if A=B then EK else 0 := by
    split_ifs with e
    --> e : A = B  ⊢ (∑ o, ∑ p, DC (fun x => f A o x * f B p x) fun x => f B p x * f A o x) = EK
    · rw [←rhoK,e]; sc o; sc p; /-> o : Fin 9;  x✝¹ : o ∈ Finset.univ;  p : Fin 9;  x✝ : p ∈ Finset.univ  ⊢ (DC (fun x => f B o x * f B p x) fun x => f B p x * f B o x) = DC (fun x => ob o x * ob p x) fun x => ob p x * ob o x -/ exact Dsh ((bob o).mul (bob p)) ((bob p).mul (bob o)) _
    --> e : ¬A = B  ⊢ (∑ o, ∑ p, DC (fun x => f A o x * f B p x) fun x => f B p x * f A o x) = 0
    · simp [z e,DC]
  have S (g : Fin (233+1) → ℝ) : ∑ i, g i=∑ s, ∑ A, ∑ o, g (idx.symm (s,A,o)) := by rw [←idx.symm.sum_comp]; /-> ⊢ ∑ i, g (idx.symm i) = ∑ s, ∑ A, ∑ o, g (idx.symm (s, A, o)) -/ simp only [Fintype.sum_prod_type]
  simp only [S,JK,Equiv.apply_symm_apply,T,T',V,Fin.sum_univ_two,if_true,show (0:Fin 2)≠1 by decide,show (1:Fin 2)≠0 by decide,if_false,sub_zero,Finset.sum_add_distrib,Finset.sum_sub_distrib,Finset.sum_comm (γ:=Fin 9) (α:=Fin 13),J,K,Finset.sum_ite_eq,Finset.mem_univ,←Finset.mul_sum,Fin.sum_const,nsmul_eq_mul,SN] at h
  --> h : L ≤ 1 / 2 * (↑13 * (↑2 * ET)) + 1 / 2 * (↑2 * (81 * (↑2 * ∑ i, ∑ i_1, ‖XX i - XX i_1‖⁻¹) + ↑13 * (↑2 * EJ)) - (↑13 * EK + ↑9 * (↑9 * (↑13 * (↑13 * 0))) + (↑9 * (↑9 * (↑13 * (↑13 * 0))) + ↑13 * EK))) - 18 * (9 * (↑2 * ∑ i, ∑ i_1, ‖XX i - XX i_1‖⁻¹) + ↑2 * (↑13 * EV)) + 162 * ∑ A, ∑ B, ‖XX A - XX B‖⁻¹
  push_cast at h; /-> h : L ≤ 1 / 2 * (13 * (2 * ET)) + 1 / 2 * (2 * (81 * (2 * ∑ i, ∑ i_1, ‖XX i - XX i_1‖⁻¹) + 13 * (2 * EJ)) - (13 * EK + 9 * (9 * (13 * (13 * 0))) + (9 * (9 * (13 * (13 * 0))) + 13 * EK))) - 18 * (9 * (2 * ∑ i, ∑ i_1, ‖XX i - XX i_1‖⁻¹) + 2 * (13 * EV)) + 162 * ∑ A, ∑ B, ‖XX A - XX B‖⁻¹ -/ linarith only [h]
theorem main : Facts → Claim (-7174.3728) ∧ ¬Claim (-6845.3224) := by
  intro F
  --> F : Facts
  have lo : (-7174.3728:ℝ) ∈ lowerBounds ((molecule 234 117 nuclei).energy '' {ψ | (molecule 234 117 nuclei).IsState ψ}) := by
    rintro _ ⟨ψ,s,rfl⟩
    --> ψ : (Fin 234 → Space) → ℝ;  s : ψ ∈ {ψ | (molecule 234 117 nuclei).IsState ψ}
    --> ⊢ -7174.3728 ≤ (molecule 234 117 nuclei).energy ψ
    refine le_trans ?_ (lower F (n:=233) s)
    --> ⊢ -7174.3728 ≤ (↑233 + 1) * mu - 13 * DD / 2 - 13 * ∑ k ∈ Finset.range 3, (nf 0 k + 3 * nf 1 k) - 1e-5
    have := F.2.2.1; push_cast; /-> this : -7174.3728 ≤ 234 * mu - 13 * DD / 2 - 13 * ∑ k ∈ Finset.range 3, (nf 0 k + 3 * nf 1 k) - 1e-5  ⊢ -7174.3728 ≤ (233 + 1) * mu - 13 * DD / 2 - 13 * ∑ k ∈ Finset.range 3, (nf 0 k + 3 * nf 1 k) - 1e-5 -/ linarith
  refine ⟨le_csInf ?_ lo,fun h => F.2.1.not_ge (upper F fun ψ s => le_trans h (csInf_le ⟨_,lo⟩ ⟨ψ,s,rfl⟩))⟩
  --> ⊢ ((molecule 234 117 nuclei).energy '' {ψ | (molecule 234 117 nuclei).IsState ψ}).Nonempty
  by_contra h
  --> h : ¬((molecule 234 117 nuclei).energy '' {ψ | (molecule 234 117 nuclei).IsState ψ}).Nonempty
  --> ⊢ False
  exact F.2.1.not_ge (upper F fun ψ s => (h ⟨_,ψ,s,rfl⟩).elim)
```
